# Effect of the nuclear size in CH₂AlB: bounds proved in Lean

## Problem

I want rigorous lower and upper bounds on the rise in the ground-state energy of the molecule CH₂AlB (SMILES [B]1=[CH][AlH]1) when its aluminium nucleus at (0, 1.56, 0) is a uniformly charged ball of radius 0.000068 bohr instead of a point, in hartree. The Hamiltonian is the nonrelativistic Coulomb one, with fixed nuclei. The Lean file below gives their positions in bohr. No other nucleus changes from a point. Each energy is the infimum over states of every spin.

## Result

The exact value is between 0.00003994253 and 0.00014082773. The bounds differ by 72% of the upper one.

## The claim in Lean 4

```lean
import Mathlib

open MeasureTheory

abbrev Space := EuclideanSpace ℝ (Fin 3)

/-- `N` quantum particles: their masses, their potential energy, and a condition on their wave function. -/
structure Particles (N : ℕ) where
  mass : Fin N → ℝ
  potential : (Fin N → Space) → ℝ
  Allowed : ((Fin N → Space) → ℝ) → Prop

def Particles.IsState {N : ℕ} (S : Particles N) (ψ : (Fin N → Space) → ℝ) : Prop :=
  ContDiff ℝ (⊤ : ℕ∞) ψ ∧ HasCompactSupport ψ ∧ S.Allowed ψ ∧ ∫ x, ψ x ^ 2 = 1

noncomputable def kinetic {N : ℕ} (mass : Fin N → ℝ) (ψ : (Fin N → Space) → ℝ)
    (x : Fin N → Space) : ℝ :=
  ∑ i, ∑ k, fderiv ℝ ψ x (Pi.single i (EuclideanSpace.single k 1)) ^ 2 / (2 * mass i)

noncomputable def Particles.energy {N : ℕ} (S : Particles N) (ψ : (Fin N → Space) → ℝ) : ℝ :=
  ∫ x, (kinetic S.mass ψ x + S.potential x * ψ x ^ 2)

noncomputable def Particles.groundEnergy {N : ℕ} (S : Particles N) : ℝ :=
  sInf (S.energy '' {ψ | S.IsState ψ})

/-- The Pauli principle for electrons, of which the first `up` have spin up and the rest spin down. -/
def Pauli {N : ℕ} (up : ℕ) (ψ : (Fin N → Space) → ℝ) : Prop :=
  ∀ i j : Fin N, i ≠ j → (i.val < up ↔ j.val < up) → ∀ x, ψ (x ∘ Equiv.swap i j) = -ψ x

/-- The Coulomb energy of electrons at `x`, among nuclei given as (charge, position). -/
noncomputable def coulomb {N : ℕ} (nuclei : List (ℝ × Space)) (x : Fin N → Space) : ℝ :=
  ∑ i, ((∑ j ∈ Finset.Iio i, 1 / ‖x i - x j‖) - (nuclei.map fun n => n.1 / ‖x i - n.2‖).sum)

/-- The Coulomb repulsion of the nuclei, with each pair counted once. -/
noncomputable def nuclearRepulsion : List (ℝ × Space) → ℝ
  | [] => 0
  | n :: rest => (rest.map fun m => n.1 * m.1 / ‖n.2 - m.2‖).sum + nuclearRepulsion rest

/-- `N` electrons, `up` of them with spin up, among fixed nuclei. -/
noncomputable def molecule (N up : ℕ) (nuclei : List (ℝ × Space)) : Particles N where
  mass _ := 1
  potential x := coulomb nuclei x + nuclearRepulsion nuclei
  Allowed := Pauli up

/-- The same particles, with a further condition on their wave function. -/
def Particles.restrict {N : ℕ} (S : Particles N) (P : ((Fin N → Space) → ℝ) → Prop) : Particles N :=
  { S with Allowed := fun ψ => S.Allowed ψ ∧ P ψ }

/-- The same particles, with `V` added to their potential energy. -/
def Particles.perturb {N : ℕ} (S : Particles N) (V : (Fin N → Space) → ℝ) : Particles N :=
  { S with potential := fun x => S.potential x + V x }

/-- The energy levels, by the min-max principle. They are counted from 0, with multiplicity. -/
noncomputable def Particles.level {N : ℕ} (S : Particles N) (k : ℕ) : ℝ :=
  sInf {E | ∃ ψ : Fin (k + 1) → (Fin N → Space) → ℝ, ∀ c : Fin (k + 1) → ℝ, ∑ a, c a ^ 2 = 1 →
    S.IsState (∑ a, c a • ψ a) ∧ S.energy (∑ a, c a • ψ a) ≤ E}

noncomputable def mean {N : ℕ} (f ψ : (Fin N → Space) → ℝ) : ℝ :=
  ∫ x, f x * ψ x ^ 2

/-- The value of `A` in the ground state, or its least value if there are several: the lower limit of
`A ψ` as the energy of `ψ` tends to the lowest. -/
noncomputable def Particles.groundValue {N : ℕ} (S : Particles N) (A : ((Fin N → Space) → ℝ) → ℝ) : ℝ :=
  sSup {a | ∃ ε > 0, ∀ ψ, S.IsState ψ → S.energy ψ ≤ S.groundEnergy + ε → a ≤ A ψ}

/-- The change in the energy of electrons at `x` when a point charge `Z` at `p` is spread evenly over a
ball of radius `a`. -/
noncomputable def spreadCharge {N : ℕ} (Z : ℝ) (p : Space) (a : ℝ) (x : Fin N → Space) : ℝ :=
  ∑ i, if ‖x i - p‖ < a then Z / ‖x i - p‖ - Z * (3 * a ^ 2 - ‖x i - p‖ ^ 2) / (2 * a ^ 3) else 0

noncomputable def nuclei : List (ℝ × Space) :=
  [(5, !₂[1.726, -1.637, 0]), (6, !₂[-0.817, -2.19, 0]), (13, !₂[0, 1.56, 0]),
   (1, !₂[-2.572, -3.253, 0]), (1, !₂[-1.156, 4.301, 0])]

noncomputable def quantity : ℝ :=
  ((molecule 26 13 nuclei).perturb (spreadCharge 13 !₂[0, 1.56, 0] 0.000068)).groundEnergy
    - (molecule 26 13 nuclei).groundEnergy

def Claim (bound : ℝ) : Prop :=
  bound ≤ quantity
```

## Numerical facts

These assertions were checked in ball arithmetic. The proof assumes them, as the proposition `Facts` about exact real numbers, with their definitions in the namespace `Numerics`. A body of `...` stands for an array in the certificate.

```python
# Left out here: 66 repetitive lines, which define qm_gauss_derivative, qm_gauss_coefficient, qm_boys_down, qm_hermite_coulomb, qm_expansion, qm_product, qm_overlap, qm_slopes, qm_triple, nZ, nX.

def nY(a: Nat) -> Real:
    return 1.56 if a == 0 else -1.637 if a == 1 else -2.19 if a == 2 else -3.253 if a == 3 else 4.301
@table(5, 5)
def nD(a: Nat, b: Nat) -> Real:
    return 0 if a == b else sqrt((nX(a)-nX(b))**2+(nY(a)-nY(b))**2)

def rn(p: Nat) -> Nat: ...
def rc(p: Nat, j: Nat) -> Real: ...
def rb(p: Nat, j: Nat) -> Real: ...
def rs(p: Nat, j: Nat) -> Real: ...
def ra(p: Nat, r: Real) -> Real:
    return sum(abs(rc(p,j))*min(1, max(0, (rb(p,j)-r)*abs(rs(p,j)))) for j in range(rn(p)))
def sp(p: Nat, d: Nat, s: Real) -> Real:
    return sum(abs(rc(p,j))*max(0, rb(p,j)-s)**d for j in range(rn(p)))
# lower bounds on [x, y]; swapping x and y gives upper bounds
def sl(p: Nat, d: Nat, x: Real, y: Real) -> Real:
    return sp(p,d,y**2)-sp(p+1,d,x**2)
def ml(x: Real, y: Real, l: Real) -> Real:
    return min(x*l, y*l)
def mh(x: Real, y: Real, l: Real) -> Real:
    return max(x*l, y*l)
def eL(m: Nat, x: Real, y: Real) -> Real:
    return ra(50+2*m,y)-ra(51+2*m,x)
def pL(x: Real, y: Real) -> Real:
    return -max(0, eL(12,y,x))
def gA(x: Real, y: Real) -> Real:
    return max(-sl(40,3,x,y), sl(40,3,y,x))
def gL(x: Real, y: Real) -> Real:
    return sl(40,3,x,y)-6*mh(x**2, y**2, sl(40,2,y,x))
assert all(rb(40+p,j) < 7.3 for p in range(4) for j in range(rn(40+p)))
assert all(ra(50+p,8) <= 0 for p in range(26))

def pn() -> Nat: ...
def pg(i: Nat) -> Real: ...
def eta(t: Nat) -> Real: ...
@table(pn())
def pf(i: Nat) -> Real:
    return sl(42,3,pg(i),pg(i+1))
@table(pn())
def pa(i: Nat) -> Real:
    return sl(40,3,pg(i),pg(i+1))
@table(pn())
def ps(i: Nat) -> Real:
    return gL(pg(i),pg(i+1))
@table(pn()+1)
def pG(i: Nat) -> Real:
    return pg(i)*sl(40,3,pg(i),pg(i))
@table(pn())
def pp(i: Nat) -> Real:
    return pL(pg(i+1),pg(i))
@table(pn(), 12)
def pe(i: Nat, m: Nat) -> Real:
    return eL(m,pg(i),pg(i+1))
@table(pn(), 12)
def pE(i: Nat, m: Nat) -> Real:
    return eL(m,pg(i+1),pg(i))
def pchk(i: Nat, j: Nat, K: Real) -> Real:
    F = eta(0)+pf(i)+pf(j)
    c = mh(pg(j)-pg(i+1), pg(j+1)-pg(i), K)-F
    d = mh(pg(j)+pg(i), pg(j+1)+pg(i+1), K)-F
    return min(min((pa(i)+pa(j))/2-max(c,d), ml(pg(i),pg(i+1),pa(i)-d)+ml(pg(j),pg(j+1),pa(j)-d)), min(ps(i),ps(j))-c if j <= i+1 else pG(j)-pG(i+1)-c*(pg(j)-pg(i+1))+ml(0,pg(i+1)-pg(i),ps(i)-c)+ml(0,pg(j+1)-pg(j),ps(j)-c))
assert pg(0) <= 0 and 8 <= pg(pn()) and 0 < eta(0)
assert all(0 <= pg(i) and 0 <= pf(i) and pg(i+1)*gA(pg(i),pg(i+1)) <= eta(0)*(pg(pn())-pg(i+1)) for i in range(pn()))
assert all(0 <= pchk(i, j, pp(i)+pp(j)+sum(max(mh(pe(i,m),pE(i,m),pe(j,m)), mh(pe(i,m),pE(i,m),pE(j,m))) for m in range(12))) for j in range(pn()) for i in range(j+1))

def qn(p: Nat) -> Nat: ...
def qc(p: Nat, j: Nat) -> Real: ...
def qv(p: Nat, j: Nat) -> Real: ...
def cz(t: Nat) -> Real: ...
def mu(t: Nat) -> Real: ...
def Qs(t: Nat, p: Nat, x: Real, y: Real) -> Real:
    return sum(abs(qc(p,j))*erf(1/sqrt(1/(2*pi*(cz(t)+ra(20+p,y))**2)+qv(p,j))*x) for j in range(qn(p)))
def nsoft(m: Real, r: Real) -> Real:
    return 2*m/sqrt(pi)*boys(0, m**2*r**2)
def KO(t: Nat) -> Real:
    return 26*(cz(t)+mu(t)+0.0005)+(1-eta(t))*(sum(abs(qc(5*t+a,i))*nsoft(1/sqrt(qv(5*t+a,i)+qv(5*t+b,j)), nD(a,b))*abs(qc(5*t+b,j)) for a in range(5) for i in range(qn(5*t+a)) for b in range(5) for j in range(qn(5*t+b)))/2)
def dd(i: Nat, n: Nat, X: Real) -> Real:
    return max(0, max(0 if i == 0 else i/200-X, 0 if i == n else X-(real(i)+1)/200))
@table(881, 5)
def dX(i: Nat, a: Nat) -> Real:
    return dd(i,880,nX(a)+2.6)**2
@table(1541, 5)
def dY(i: Nat, a: Nat) -> Real:
    return dd(i,1540,nY(a)+3.3)**2
def dR(i: Nat, j: Nat, a: Nat) -> Real:
    return sqrt(dX(i,a)+dY(j,a)+0.00000001)-0.0001
assert all(0 < cz(t) and 0 <= eta(t) and eta(t) <= 1 for t in range(2))
assert all(0 < qv(p,j) for p in range(10) for j in range(qn(p)))
assert all(sum(ra(5*t+a,dR(i,j,a)) for a in range(5)) <= 1 and sum(ra(10+(5*t+a),dR(i,j,a)) for a in range(5)) <= mu(t) for i in range(881) for j in range(1541) for t in range(2))

def bz() -> Real: ...
def lam() -> Real: ...
def et(m: Nat) -> Real: ...
def nom(r: Real) -> Real:
    return (1-min(r/0.000068,1))**2*(2+min(r/0.000068,1))/2
def Ot(d: Nat, r: Real) -> Real:
    return sum(nZ(a+1)/max(nD(a+1,0)-r,0.1)**d for a in range(4))
def UL0(x: Real, y: Real) -> Real:
    return -13*(sl(42,3,y,x)+sl(40,3,y,x))-abs(bz())*nom(x)+ml(x,y,25*pL(x,y)-mh(Ot(1,x),Ot(1,y),sl(42,3,y,x))-y*gA(x,y)*Ot(2,y)-sum(mh(eL(m,x,y),eL(m,y,x),et(m))+max(-eL(m,x,y),eL(m,y,x))**2/2 for m in range(12)))
def UL(t: Nat, a: Nat, x: Real, y: Real) -> Real:
    return (1-eta(t))*Qs(t,5*t+a,x,y)-nZ(a)+ml(x,y,ra(10+(5*t+a),y)-ra(20+(5*t+a),x)+0.0001)+((UL0(x,y) if t == 0 else -(abs(lam())*(y*ra(80,x)))) if a == 0 else 0)
def BL(p: Nat, x: Real, y: Real) -> Real:
    return ra(p,y)/2+(sl(42,3,x,y)/2+sl(40,3,x,y) if p == 0 else 0)
def AL(p: Nat, x: Real, y: Real) -> Real:
    return ra(p,y)/2+(sl(42,3,x,y)/2+gL(x,y) if p == 0 else 0)
def CL(p: Nat, x: Real, y: Real) -> Real:
    return ml(x,y,12*ml(x**2,y**2,sl(40,1,x,y))-3*sl(42,2,y,x)-15*sl(40,2,y,x)) if p == 0 else 0
def CH(p: Nat, x: Real, y: Real) -> Real:
    return mh(x,y,12*mh(x**2,y**2,sl(40,1,y,x))-3*sl(42,2,x,y)-15*sl(40,2,x,y)) if p == 0 else 0
assert ra(80,8) <= 0
assert all(ra(20+(5*t+a),8) <= 0 and nZ(a) <= (1-eta(t))*Qs(t,5*t+a,8,8) for t in range(2) for a in range(5))
assert all(2.9 <= nD(a+1,0) for a in range(4))

def gn(p: Nat) -> Nat: ...
def go(p: Nat) -> Nat: ...
def gm() -> Nat: ...
def gd(i: Nat) -> Real: ...
def fd(i: Nat) -> Real: ...
def fo(p: Nat, l: Nat, k: Nat) -> Nat: ...
def jj(p: Nat, l: Nat, k: Nat, j: Nat) -> Nat: ...
def le(p: Nat, l: Nat, k: Nat) -> Real: ...
def nl(p: Nat, l: Nat) -> Nat: ...
def wd(q: Nat, c: Nat, i: Nat) -> Real: ...
def ez(q: Nat) -> Real: ...
def wJ() -> Nat: ...
def wj(c: Nat) -> Real: ...
def wv(q: Nat, c: Nat, i: Nat, a: Nat) -> Real:
    return wj(c) if a == 0 and c < 2 and q == 1 and i == wJ() else wd(q,c,i+a)
def kk() -> Real: ...
def gx(p: Nat, i: Nat) -> Real:
    return gd(go(p)+i)
zz = 4*pi*abs(lam())*(4394-1709200000/kk())
@table(gm(), 2, 5)
def tU(i: Nat, t: Nat, a: Nat) -> Real:
    return UL(t,a,gx(5*t+a,i),gx(5*t+a,i+1)) if i < gn(5*t+a) else 0
@table(gm(), 10)
def tA(i: Nat, p: Nat) -> Real:
    return AL(p,gx(p,i),gx(p,i+1)) if i < gn(p) else 0
@table(gm(), 10)
def tB(i: Nat, p: Nat) -> Real:
    return BL(p,gx(p,i),gx(p,i+1)) if i < gn(p) else 0
@table(gm(), 10)
def tC(i: Nat, p: Nat) -> Real:
    return CL(p,gx(p,i),gx(p,i+1)) if i < gn(p) else 0
@table(gm(), 10)
def tD(i: Nat, p: Nat) -> Real:
    return CH(p,gx(p,i),gx(p,i+1)) if i < gn(p) else 0
def fG(p: Nat, l: Nat, k: Nat, i: Nat) -> Real:
    return -fd(fo(p,l,k)+i) if sum(1 if jj(p,l,k,j) == i else 0 for j in range(k)) != 0 else fd(fo(p,l,k)+i)
def rchk(p: Nat, i: Nat, l: Nat, e: Real, u: Real, F: Real, G: Real) -> Real:
    return ml(gx(p,i),gx(p,i+1),tB(i,p)*(real(l)*(real(l)+1))/gx(p,i+1)**2-e-(G-F)/(gx(p,i+1)-gx(p,i))-max(-(tC(i,p)/2-max(F,G)),tD(i,p)/2-min(F,G))**2/tA(i,p))+u-2*max(F,G)
def ws(q: Nat, c: Nat, i: Nat) -> Real:
    return (wv(q,c,i,1)-wv(q,c,i,0))/(gx(5,i+1)-gx(5,i))
def pk(b: Nat, x: Real, y: Real) -> Real:
    return x if b == 0 else y
def wchk(a: Real, X: Real, Y: Real, Z: Real, F: Real, G: Real) -> Real:
    return min(X-F**2/a, (X-F**2/a)*(Z-G**2/a)-(Y+F*G/a)**2)
def wq(q: Nat, i: Nat, j: Nat, r: Real, k: Real, s: Real) -> Real:
    return wchk(tA(i,5), wd(q,3,i)-ez(q)-ws(q,0,i)-2*s*wv(q,1,i,j), r*ws(q,1,i)+3*wv(q,1,i,j)+wv(q,2,i,j)*k, -ws(q,2,i)/gx(5,i+1)**2, wv(q,0,i,j), r*wv(q,1,i,j))
def nk(i: Nat) -> Real:
    return exp(-13*gx(5,i))
def lv(p: Nat, l: Nat, k: Nat) -> Real:
    return ez(k) if p == 5 and l == 0 and k < 2 else le(p,l,k)
def TR(p: Nat) -> Real:
    return 2*sum((2*real(l)+1)*(sum(lv(p,l,nl(p,l))-lv(p,l,k) for k in range(nl(p,l)))+lv(p,l,nl(p,l))) for l in range(3))
assert all(gx(p,0) == 0 and 8 <= gx(p,gn(p)) and nl(p,3) == 0 and all(0 <= gx(p,i) and gx(p,i) < gx(p,i+1) and 0 < tA(i,p) and 0 <= tB(i,p) for i in range(gn(p))) for p in range(10))
assert all(0 < lv(p,l,nl(p,l)) and all(lv(p,l,k) <= lv(p,l,nl(p,l)) and le(p,l,k) <= 0.0001 and 0 <= fd(fo(p,l,k)+gn(p)) for k in range(nl(p,l)+1)) for p in range(10) for l in range(4))
assert all(0 <= rchk(5*t+a,i,l,le(5*t+a,l,k),tU(i,t,a),fG(5*t+a,l,k,i),fd(fo(5*t+a,l,k)+(i+1))) for t in range(2) for a in range(5) for l in range(4) for k in range(nl(5*t+a,l)+1) for i in range(gn(5*t+a)))
assert 0 < zz and all(ez(q) <= -0.01 and 0 < wchk(1, gx(5,gn(5))**2*wd(q,0,gn(5)), -(gx(5,gn(5))**3*wd(q,1,gn(5))), wd(q,2,gn(5))+zz-100*zz**2*exp(-184), 0, 0) for q in range(2))
assert all(ws(q,2,i) <= 0 and all(mh(gx(5,i),gx(5,i+1),wd(q,3,i)) <= tU(i,1,0)-2*wv(q,0,i,a) and all(0 < wq(q, i, a, gx(5,i+b), nk(i+c), pk(d, gx(5,i)**3*nk(i+1), gx(5,i+1)**3*nk(i))) for b in range(2) for c in range(2) for d in range(2)) for a in range(2)) for q in range(2) for i in range(gn(5)))

def mn() -> Nat: ...
def yn() -> Nat: ...
def mR(i: Nat) -> Real: ...
def mY(i: Nat) -> Real: ...
def mka(i: Nat) -> Real: ...
def mc() -> Real: ...
def nGP(r: Real) -> Real:
    return 1/r-26*log(r)-338*r-34
def nKF(k: Real, T: Real) -> Real:
    return ((1+T)*log(1+T)-(T-1)*log(abs(T-1)))/2-k*(2*T*min(T,1)-min(T,1)**2)+k**2*T**2/2
@table(2, mn()+1)
def mH(q: Nat, j: Nat) -> Real:
    return mR(j+1)*((1 if q == 0 else max(-nGP(max(mR(j+1),0.000068)), nGP(max(mR(j),0.000068)))+1100000000*max(0,0.000068-mR(j)))*exp(-13*mR(j)))**2 if j < mn() else 0
meps = 2000000000000000000*exp(-69)
@table(2)
def mS(q: Nat) -> Real:
    return sum((mH(q,j)-mH(q,j+1))*(2*pi*mR(j+1)**2) for j in range(mn()))+meps*(8*pi)
def mJ(q: Nat, k: Real, u: Real, v: Real) -> Real:
    return sum(mh(4*pi*nKF(k,mR(j+1)*u), 4*pi*nKF(k,mR(j+1)*v), mH(q,j)-mH(q,j+1)) for j in range(mn()))+meps*(8*pi*(1+(k*v)**2))
def mm(k: Real, u: Real, v: Real) -> Real:
    return sqrt(mJ(1,k,u,v)*mS(0))+sqrt(mJ(0,k,u,v)*mS(1))
assert mR(0) <= 0 and 3 <= mR(mn()) and 0 < mY(yn())
assert all(0 <= mR(j) and mR(j) <= mR(j+1) for j in range(mn()))
assert all(0 < mY(i) and 0 <= mka(i) and mm(mka(i),1/mY(i+1),1/mY(i)) <= ra(80,mY(i+1))+mc() for i in range(yn()))
assert mm(1,0,1/mY(yn())) <= mc()
assert sqrt(2000000000000000000*(8*pi)*mS(0))+sqrt(2000000000000000000*(8*pi)*mS(1)) <= ra(80,mY(0))+mc()

def hM() -> Nat: ...
def ha(i: Nat) -> Real: ...
def hc(i: Nat, k: Nat) -> Real: ...
def hC(i: Nat, k: Nat) -> Real: ...
def eel() -> Real: ...
@table(hM(), hM())
def hS(p: Nat, q: Nat) -> Real:
    return prod(qm_overlap(ha(p), hc(p,k), 0, ha(q), hc(q,k), 0) for k in range(3))
@table(13, 13)
def hW(i: Nat, j: Nat) -> Real:
    return sum(hC(j,p)*sum(hS(p,q)*hC(i,q) for q in range(hM())) for p in range(hM())) - sum(hW(k,j)*hW(k,i)/hW(k,k) for k in range(i))
@table(13, hM())
def hU(i: Nat, p: Nat) -> Real:
    return (hC(i,p)-sum(hW(k,i)/sqrt(hW(k,k))*hU(k,p) for k in range(i)))/sqrt(hW(i,i))
@table(hM(), hM())
def hD(p: Nat, q: Nat) -> Real:
    return sum(hU(i,p)*hU(i,q) for i in range(13))
@table(hM(), hM())
def hK(p: Nat, q: Nat) -> Real:
    return prod(qm_product(ha(p), hc(p,k), 0, ha(q), hc(q,k), 0, 0) for k in range(3))
@table(hM(), hM(), 3)
def hP(p: Nat, q: Nat, k: Nat) -> Real:
    return (ha(p)*hc(p,k)+ha(q)*hc(q,k))/(ha(p)+ha(q))
def hT(p: Nat, q: Nat) -> Real:
    return sum(prod(qm_slopes(ha(p), hc(p,j), 0, ha(q), hc(q,j), 0) if j == k else qm_overlap(ha(p), hc(p,j), 0, ha(q), hc(q,j), 0) for j in range(3)) for k in range(3))/2
def hV(p: Nat, q: Nat, a: Nat) -> Real:
    return 2*pi/(ha(p)+ha(q))*hK(p,q)*boys(0, (ha(p)+ha(q))*((hP(p,q,0)-nX(a))**2+(hP(p,q,1)-nY(a))**2+hP(p,q,2)**2))
def hB(x: Real) -> Real:
    return boys(0,x) if x < 0.0123 else sqrt(pi)/2*erf(sqrt(x))/sqrt(x)
def hG(p: Nat, q: Nat, r: Nat, s: Nat) -> Real:
    a = ha(p)+ha(q)
    b = ha(r)+ha(s)
    return 2*pi**2*sqrt(pi/(a+b))/(a*b)*hK(p,q)*hK(r,s)*hB(a*b/(a+b)*sum((hP(p,q,k)-hP(r,s,k))**2 for k in range(3)))
assert all(0 < ha(p) for p in range(hM()))
assert all(0 < hW(i,i) for i in range(13))
assert show(sum((hD(p,q)+hD(p,q))*(hT(p,q)-sum(nZ(a)*hV(p,q,a) for a in range(5))) for p in range(hM()) for q in range(hM())) + sum(((hD(p,q)+hD(p,q))*(hD(r,s)+hD(r,s))-hD(p,s)*hD(q,r)-hD(p,s)*hD(q,r))*hG(p,q,r,s) for p in range(hM()) for q in range(hM()) for r in range(hM()) for s in range(hM()))/2) < eel()

assert 0 < kk() and 13 <= abs(lam())*kk() and 0 < abs(bz())
assert 0.00003994253 < show(-13*(eel()+(KO(1)+sum(TR(5*1+a) for a in range(5)))+abs(lam())*(2*mS(1)/kk()+26*mc()+sum(nZ(a+1)*(ra(80,nD(a+1,0))+mc()) for a in range(4))))/(abs(lam())*kk()))
assert show(13*(eel()+(KO(0)+sum(TR(5*0+a) for a in range(5)))+sum(et(m)**2/2 for m in range(12)))/abs(bz())) < 0.00014082773
```

The certificate's arrays, by value or by size: ha: 84; hc: 84 × 3; hC: 13 × 84; eel = -367.73598210771024; hM = 84; rn: 81; rc: 81 × 700; rb: 81 × 700; rs: 81 × 700; qn = [9, 6, 6, 3, 3, 9, 6, 6, 3, 3]; qc: 10 × 12; qv: 10 × 12; cz = [0.5595556565496408, 0.5794999803064178]; mu = [1.2386145565261588, 0.008337921680240848]; bz = 80426385.6130307; et: 12; lam = 17.681112169277096; kk = 1101474.914922357; ez = [-5.73660873008728, -0.624745426902771]; wd: 2 × 4 × 110001; wJ = 85635; wj = [644.7559135316404, 0.0]; gn = [150000, 14000, 14000, 4000, 4000, 110000, 14000, 14000, 4000, 4000]; go = [0, 150001, 164002, 178003, 182004, 186005, 296006, 310007, 324008, 328009, 332010]; gd: 332010; gm = 150000; fo: 10 × 4 × 8; jj: 10 × 4 × 8 × 8; le: 10 × 4 × 8; nl: 10 × 4; fd: 2970069; pn = 9000; pg: 9001; eta = [0.013844483438101551, 0.0]; mn = 5000; yn = 2999; mR: 5001; mY: 3000; mka: 3000; mc = 0.00023012096592498306.

The calls to `show` printed:

```text
[-367.7369821114522319888058 +/- 6.24e-23]
[3.994256138752263412443452e-5 +/- 3.48e-30]
[0.0001408276997964919306094172 +/- 4.51e-29]
```

## Proof

Comments that start with `-->` or `/->` are Lean's own output: what is new in the first goal and its hypotheses before the next tactic, apart from very long entries. In them, … is a subterm that hasn't changed since that goal or hypothesis was last shown.

```lean
-- Left out here: 1269 repetitive declarations (Config, unit, unitOf, …, _aux_Proof___macroRules_QM_tacticIsplit__1).
section
noncomputable section
namespace QM
open Finset Filter Topology
variable {N up : ℕ} {V M u w : Config N → ℝ}
def bil (V u w : Config N → ℝ) (x : Config N) : ℝ := (∑ i, ∑ k, pd (unitOf i k) u x * pd (unitOf i k) w x)/2 + V x*(u x*w x)
@[fun_prop] theorem bil_dec (h : Weight V) (a : Trial u) (b : Trial w) : Decays (bil V u w) := by unfold bil; /-> ⊢ Decays fun x => (∑ i, ∑ k, pd (unitOf i k) u x * pd (unitOf i k) w x) / 2 + V x * (u x * w x) -/ fun_prop
theorem bil_int (h : Weight V) (a : Trial u) (b : Trial w) : Integrable (bil V u w) := (bil_dec h a b).integrable
def qq (V u w : Config N → ℝ) := ∫ x, bil V u w x
def SS (up : ℕ) (V : Config N → ℝ) : Particles N := ⟨fun _ => 1, V, Pauli up⟩
theorem qq_form (up) : qq V u w = form (SS up V) u w := by simp [qq, bil, form, SS, sum_div]
theorem bil_self (x) : bil V u u x = (∑ i, gradSqOf i u x)/2 + V x*u x^2 := by simp [bil, gradSqOf, sq]
def kin (u : Config N → ℝ) := ∑ i, ∫ x, gradSqOf i u x
theorem gs0 (i x) : 0 ≤ gradSqOf (N := N) i u x := by unfold gradSqOf; /-> ⊢ 0 ≤ ∑ k, pd (unitOf i k) u x ^ 2 -/ positivity
theorem kin0 : 0 ≤ kin u := sum_nonneg fun i _ => integral_nonneg (gs0 i)
theorem qq_self (h : Weight V) (a : Trial u) : qq V u u = kin u/2 + ∫ x, V x*u x^2 := by
  simp only [qq, bil_self, kin]; /-> ⊢ ∫ (x : Config N), (∑ i, gradSqOf i u x) / 2 + V x * u x ^ 2 = (∑ i, ∫ (x : Config N), gradSqOf i u x) / 2 + ∫ (x : Config N), V x * u x ^ 2 -/ isplit
structure Gr (up : ℕ) (V : Config N → ℝ) : Prop where
  mild : Mild V
  pos : ∀ u, Trial u → Pauli up u → 0 ≤ qq V u u
  near : ∀ ε > 0, ∃ u, Test u ∧ Pauli up u ∧ ∫ x, u x^2 = 1 ∧ qq V u u ≤ ε
theorem gr (h : Mild V) : Gr up fun x => V x - (SS up V).groundEnergy := by
  have r : Regular (SS up V) := Mild.regular h (fun _ => one_pos) (sector_pauli up)
  have W := h.weight
  --> W : Weight V
  have e (E u) (a : Trial u) : qq (fun x => V x - E) u u = (SS up V).energy u - E*∫ x, u x^2 := by
    rw [← form_self, ← qq_form, qq_self W a, qq_self (by fun_prop) a]; simp only [sub_mul]; isplit; /-> ⊢ kin u / 2 + ((∫ (a : Config N), V a * u a ^ 2) - E * ∫ (a : Config N), u a ^ 2) = (kin u / 2 + ∫ (x : Config N), V x * u x ^ 2) - E * ∫ (a : Config N), u a ^ 2 -/ ring
  refine ⟨h.sub (.const _), fun u a b => ?_, fun ε p => ?_⟩
  --> u : (Fin N → Space) → ℝ;  a : Trial u;  b : Pauli up u
  --> ⊢ 0 ≤ qq (fun x => V x - (SS up V).groundEnergy) u u
  · rw [e _ _ a, sub_nonneg]; /-> ⊢ (SS up V).groundEnergy * ∫ (x : Config N), u x ^ 2 ≤ (SS up V).energy u -/ exact (r.le_groundEnergy_iff.1 le_rfl).admits W ((smoothable_pauli up).admits a b)
  --> ε : ℝ;  p : ε > 0
  --> ⊢ ∃ u, Test u ∧ Pauli up u ∧ ∫ (x : Fin N → Space), u x ^ 2 = 1 ∧ qq (fun x => V x - (SS up V).groundEnergy) u u ≤ ε
  have := mt (r.le_groundEnergy_iff_states (E := (SS up V).groundEnergy+ε)).2 (by linarith)
  --> this : ¬∀ (ψ : (Fin N → Space) → ℝ), (SS up V).IsState ψ → (SS up V).groundEnergy + ε ≤ (SS up V).energy ψ
  push Not at this
  --> this : ∃ ψ, (SS up V).IsState ψ ∧ (SS up V).energy ψ < (SS up V).groundEnergy + ε
  obtain ⟨u, ⟨a, b, c, d⟩, l⟩ := this
  --> u : (Fin N → Space) → ℝ;  l : (SS up V).energy u < (SS up V).groundEnergy + ε;  a : ContDiff ℝ (↑⊤) u
  --> b : HasCompactSupport u;  c : (SS up V).Allowed u;  d : ∫ (x : Fin N → Space), u x ^ 2 = 1
  exact ⟨u, ⟨a, b⟩, c, d, by rw [e _ _ (Test.trial ⟨a, b⟩), d]; /-> ⊢ (SS up V).energy u - (SS up V).groundEnergy * 1 ≤ ε -/ linarith⟩
theorem mildT (h : Mild M) : ∃ C ≥ 0, ∀ u, Trial u → |∫ x, M x*u x^2| ≤ kin u/4 + C*∫ x, u x^2 := by
  obtain ⟨C, hC⟩ := h.small (1/4) (by norm_num)
  --> C : ℝ
  --> hC : ∀ (ψ : Config N → ℝ), Test ψ → ∫ (x : Config N), |M x| * ψ x ^ 2 ≤ (1 / 4 * ∑ i, ∫ (x : Config N), gradSqOf i ψ x) + C * ∫ (x : Config N), ψ x ^ 2
  refine ⟨|C|, abs_nonneg _, fun u hu => ?_⟩
  --> u : Config N → ℝ;  hu : Trial u
  --> ⊢ |∫ (x : Config N), M x * u x ^ 2| ≤ kin u / 4 + |C| * ∫ (x : Config N), u x ^ 2
  obtain ⟨F, hF⟩ := hu.exists_approximates
  --> F : ℕ → Config N → ℝ;  hF : Approximates F u
  have := le_of_tendsto_of_tendsto' (hF.value.sq.integral_mul h.weight.abs) (((tendsto_finsetSum _ fun i _ => (hF.gradSqOf i).integral).const_mul _).add (hF.value.sq.integral.const_mul _)) fun n => hC _ (hF.test n)
  --> this : ∫ (x : Config N), |M x| * u x ^ 2 ≤ (1 / 4 * ∑ c, ∫ (x : Config N), gradSqOf c u x) + C * ∫ (x : Config N), u x ^ 2
  grw [abs_integral_le_integral_abs, ← le_abs_self C]
  --> ⊢ ∫ (a : Config N), |M a * u a ^ 2| ≤ kin u / 4 + C * ∫ (x : Config N), u x ^ 2
  simp only [abs_mul, abs_sq, kin]; /-> ⊢ ∫ (a : Config N), |M a| * u a ^ 2 ≤ (∑ i, ∫ (x : Config N), gradSqOf i u x) / 4 + C * ∫ (x : Config N), u x ^ 2 -/ linarith
theorem coer (h : Mild V) : ∃ C ≥ 0, ∀ u, Trial u → kin u ≤ 4*qq V u u + 4*C*∫ x, u x^2 := by
  obtain ⟨C, p, hC⟩ := mildT h
  --> C : ℝ;  p : C ≥ 0
  --> hC : ∀ (u : Config N → ℝ), Trial u → |∫ (x : Config N), V x * u x ^ 2| ≤ kin u / 4 + C * ∫ (x : Config N), u x ^ 2
  exact ⟨C, p, fun u a => by rw [qq_self h.weight a]; /-> u : Config N → ℝ;  a : Trial u  ⊢ kin u ≤ 4 * (kin u / 2 + ∫ (x : Config N), V x * u x ^ 2) + 4 * C * ∫ (x : Config N), u x ^ 2 -/ linarith [(abs_le.1 (hC u a)).1]⟩
structure Bo (T : ℕ → Config N → ℝ) : Prop where
  r : ∀ n, Rapid (T n)
  b : ∃ C, ∀ n, ∫ x, T n x^2 ≤ C
variable {T S : ℕ → Config N → ℝ}
theorem Bo.add (a : Bo T) (b : Bo S) : Bo fun n x => T n x + S n x := by
  obtain ⟨a, A, hA⟩ := a; obtain ⟨b, B, hB⟩ := b
  --> a : ∀ (n : ℕ), Rapid (T n);  A : ℝ;  hA : ∀ (n : ℕ), ∫ (x : Config N), T n x ^ 2 ≤ A
  --> b : ∀ (n : ℕ), Rapid (S n);  B : ℝ;  hB : ∀ (n : ℕ), ∫ (x : Config N), S n x ^ 2 ≤ B
  refine ⟨fun n => by fun_prop, 2*A+2*B, fun n => ?_⟩
  --> n : ℕ  ⊢ ∫ (x : Config N), (T n x + S n x) ^ 2 ≤ 2 * A + 2 * B
  have a := a n; have b := b n
  --> a : Rapid (T n);  b : Rapid (S n)
  have : ∫ x, (T n x+S n x)^2 ≤ ∫ x, 2*T n x^2+2*S n x^2 := integral_mono (by fun_prop) (by fun_prop) fun x => by dsimp only; /-> x : Config N  ⊢ (T n x + S n x) ^ 2 ≤ 2 * T n x ^ 2 + 2 * S n x ^ 2 -/ linarith [sq_nonneg (T n x-S n x)]
  isplit at this; /-> this : ∫ (x : Config N), (T n x + S n x) ^ 2 ≤ (2 * ∫ (a : Config N), T n a ^ 2) + 2 * ∫ (a : Config N), S n a ^ 2 -/ linarith [hA n, hB n]
theorem Bo.mul (a : Bo T) (m : Measurable M) (K) (h : ∀ x, |M x| ≤ K) : Bo fun n x => M x*T n x := by
  obtain ⟨a, A, hA⟩ := a
  --> a : ∀ (n : ℕ), Rapid (T n);  A : ℝ;  hA : ∀ (n : ℕ), ∫ (x : Config N), T n x ^ 2 ≤ A
  have := Slow.of_bounded m K h
  --> this : Slow M
  refine ⟨fun n => by fun_prop, K^2*A, fun n => ?_⟩
  --> n : ℕ  ⊢ ∫ (x : Config N), (M x * T n x) ^ 2 ≤ K ^ 2 * A
  have a := a n
  --> a : Rapid (T n)
  grw [← hA n, ← integral_const_mul]
  --> ⊢ ∫ (x : Config N), (M x * T n x) ^ 2 ≤ ∫ (a : Config N), K ^ 2 * T n a ^ 2
  exact integral_mono (by fun_prop) (by fun_prop) fun x => by dsimp only; /-> x : Config N  ⊢ (M x * T n x) ^ 2 ≤ K ^ 2 * T n x ^ 2 -/ grw [mul_pow, ← sq_abs (M x), h x]
theorem Bo.ae (a : Bo T) (r : ∀ n, Rapid (S n)) (h : ∀ n, ∀ᵐ x, S n x = T n x) : Bo S :=
  ⟨r, a.b.imp fun C c n => (integral_congr_ae ((h n).mono fun x e => by simp only [e])).trans_le (c n)⟩
structure B1 (T : ℕ → Config N → ℝ) : Prop where
  t : ∀ n, Trial (T n)
  v : Bo T
  d : ∀ i k, Bo fun n => pd (unitOf i k) (T n)
theorem B1.add (a : B1 T) (b : B1 S) : B1 fun n x => T n x + S n x := by
  have := a.t; have := b.t
  --> this✝ : ∀ (n : ℕ), Trial (T n);  this : ∀ (n : ℕ), Trial (S n)
  refine ⟨fun n => by fun_prop, a.v.add b.v, fun i k => ((a.d i k).add (b.d i k)).ae (fun n => by fun_prop) fun n => ?_⟩
  --> i : Fin N;  k : Fin 3;  n : ℕ
  --> ⊢ ∀ᵐ (x : Config N), pd (unitOf i k) (fun x => T n x + S n x) x = pd (unitOf i k) (T n) x + pd (unitOf i k) (S n) x
  filter_upwards [(a.t n).ae_differentiableAt, (b.t n).ae_differentiableAt] with x p q using pd_add p q
theorem B1.sum {ι} (s : Finset ι) {T : ι → ℕ → Config N → ℝ} (h : ∀ i, B1 (T i)) : B1 fun n x => ∑ i ∈ s, T i n x := by
  classical
  induction s using Finset.induction with
  --> ⊢ B1 fun n x => ∑ i ∈ ∅, T i n x
  | empty => simp only [sum_empty]; /-> ⊢ B1 fun n x => 0 -/ exact ⟨fun _ => by fun_prop, ⟨fun _ => by fun_prop, 0, by simp⟩, fun i k => ⟨fun _ => by fun_prop, 0, by simp [pd]⟩⟩
  --> a : ι;  n : a ∉ s;  ih : B1 fun n x => ∑ i ∈ s, T i n x  ⊢ B1 fun n x => ∑ i ∈ insert a s, T i n x
  | insert a s n ih => simp only [sum_insert n]; /-> ⊢ B1 fun n x => T a n x + ∑ i ∈ s, T i n x -/ exact (h a).add ih
structure Near (up : ℕ) (V : Config N → ℝ) (T : ℕ → Config N → ℝ) : Prop where
  t : ∀ n, Trial (T n)
  p : ∀ n, Pauli up (T n)
  hi : ∀ n, ∫ x, T n x^2 ≤ 2
  q : Tendsto (fun n => qq V (T n) (T n)) atTop (𝓝 0)
theorem kin_eq (a : Trial u) : kin u = ∑ i, ∑ k, ∫ x, pd (unitOf i k) u x^2 := by simp only [kin, gradSqOf]; /-> ⊢ ∑ i, ∫ (x : Config N), ∑ k, pd (unitOf i k) u x ^ 2 = ∑ i, ∑ k, ∫ (x : Config N), pd (unitOf i k) u x ^ 2 -/ isplit
theorem Near.b1 (h : Near up V T) (m : Mild V) : B1 T := by
  have t := h.t
  --> t : ∀ (n : ℕ), Trial (T n)
  obtain ⟨C, p, hC⟩ := coer m
  --> C : ℝ;  p : C ≥ 0
  --> hC : ∀ (u : Config N → ℝ), Trial u → kin u ≤ 4 * qq V u u + 4 * C * ∫ (x : Config N), u x ^ 2
  obtain ⟨K, hK⟩ := h.q.bddAbove_range
  --> K : ℝ;  hK : K ∈ upperBounds (Set.range fun n => qq V (T n) (T n))
  refine ⟨t, ⟨fun n => (t n).rapid, 2, h.hi⟩, fun i k => ⟨fun n => by fun_prop, 4*K+4*C*2, fun n => ?_⟩⟩
  --> i : Fin N;  k : Fin 3;  n : ℕ  ⊢ ∫ (x : Config N), pd (unitOf i k) (T n) x ^ 2 ≤ 4 * K + 4 * C * 2
  refine le_trans ?_ ((hC _ (t n)).trans (by gcongr; /-> ⊢ qq V (T n) (T n) ≤ K -/ exacts [hK ⟨n, rfl⟩, h.hi n]))
  --> ⊢ ∫ (x : Config N), pd (unitOf i k) (T n) x ^ 2 ≤ kin (T n)
  rw [kin_eq (t n), ← Fintype.sum_prod_type']
  --> ⊢ ∫ (x : Config N), pd (unitOf i k) (T n) x ^ 2 ≤ ∑ x, ∫ (x_1 : Config N), pd (unitOf x.1 x.2) (T n) x_1 ^ 2
  exact single_le_sum (f := fun p : Fin N × Fin 3 => ∫ x, pd (unitOf p.1 p.2) (T n) x^2) (fun _ _ => by positivity) (mem_univ (i,k))
theorem Near.stat (h : Near up V T) (g : Gr up V) (b : B1 S) (p : ∀ n, Pauli up (S n)) :
    Tendsto (fun n => qq V (T n) (S n)) atTop (𝓝 0) := by
  obtain ⟨C, c, hC⟩ := mildT g.mild
  --> C : ℝ;  c : C ≥ 0
  --> hC : ∀ (u : Config N → ℝ), Trial u → |∫ (x : Config N), V x * u x ^ 2| ≤ kin u / 4 + C * ∫ (x : Config N), u x ^ 2
  obtain ⟨A, hA⟩ := b.v.b
  --> A : ℝ;  hA : ∀ (n : ℕ), ∫ (x : Config N), S n x ^ 2 ≤ A
  choose D hD using fun i k => (b.d i k).b
  --> D : Fin N → Fin 3 → ℝ
  --> hD : ∀ (i : Fin N) (k : Fin 3) (n : ℕ), ∫ (x : Config N), pd (unitOf i k) (S n) x ^ 2 ≤ D i k
  have k (n) : qq V (S n) (S n) ≤ ∑ i, ∑ k, D i k + C*A := by
    have : kin (S n) ≤ ∑ i, ∑ k, D i k := by rw [kin_eq (b.t n)]; gcongr; /-> i : Fin N;  a✝¹ : i ∈ univ;  k : Fin 3;  a✝ : k ∈ univ  ⊢ ∫ (x : Config N), pd (unitOf i k) (S n) x ^ 2 ≤ D i k -/ apply hD
    rw [qq_self g.mild.weight (b.t n)]; /-> ⊢ kin (S n) / 2 + ∫ (x : Config N), V x * S n x ^ 2 ≤ ∑ i, ∑ k, D i k + C * A -/ linarith [(abs_le.1 (hC _ (b.t n))).2, kin0 (u := S n), mul_le_mul_of_nonneg_left (hA n) c]
  refine squeeze_zero_norm (a := fun n => √(qq V (T n) (T n)*(∑ i, ∑ k, D i k + C*A))) (fun n => Real.abs_le_sqrt ?_) (by simpa using (h.q.mul_const (∑ i, ∑ k, D i k + C*A)).sqrt)
  --> n : ℕ  ⊢ qq V (T n) (S n) ^ 2 ≤ qq V (T n) (T n) * (∑ i, ∑ k, D i k + C * A)
  have t := h.t n; have s := b.t n
  --> t : Trial (T n);  s : Trial (S n)
  have := discrim_le_zero (a := qq V (T n) (T n)) (b := 2*qq V (T n) (S n)) (c := qq V (S n) (S n)) fun z => by
    --> z : ℝ  ⊢ 0 ≤ qq V (T n) (T n) * (z * z) + 2 * qq V (T n) (S n) * z + qq V (S n) (S n)
    have a := g.pos (fun x => z*T n x+S n x) (by fun_prop) fun i j a b x => by simp only [h.p n i j a b, p n i j a b]; /-> i j : Fin N;  a : i ≠ j;  b : ↑i < up ↔ ↑j < up;  x : Fin N → Space  ⊢ z * -T n x + -S n x = -(z * T n x + S n x) -/ ring
    --> a : 0 ≤ qq V (fun x => z * T n x + S n x) fun x => z * T n x + S n x
    have e := form_sum_sum (S := SS up V) (u := ![T n, S n]) (w := ![T n, S n]) g.mild.weight univ univ ![z,1] ![z,1] (by simp [t, s]) (by simp [t, s])
    --> e : (form (SS up V) (fun x => ∑ i, ![z, 1] i * ![T n, S n] i x) fun x => ∑ j, ![z, 1] j * ![T n, S n] j x) = ∑ i, ∑ j, ![z, 1] i * form (SS up V) (![T n, S n] i) (![T n, S n] j) * ![z, 1] j
    simp [← qq_form] at e
    --> e : (qq V (fun x => z * T n x + S n x) fun x => z * T n x + S n x) = z * qq V (T n) (T n) * z + z * qq V (T n) (S n) + (qq V (S n) (T n) * z + qq V (S n) (S n))
    rw [e, show qq V (S n) (T n) = qq V (T n) (S n) by simp [qq, bil, mul_comm]] at a; /-> a : 0 ≤ z * qq V (T n) (T n) * z + z * qq V (T n) (S n) + (qq V (T n) (S n) * z + qq V (S n) (S n)) -/ linarith
  --> this : discrim (qq V (T n) (T n)) (2 * qq V (T n) (S n)) (qq V (S n) (S n)) ≤ 0
  unfold discrim at this
  --> this : (2 * qq V (T n) (S n)) ^ 2 - 4 * qq V (T n) (T n) * qq V (S n) (S n) ≤ 0
  linarith [mul_le_mul_of_nonneg_left (k n) (g.pos _ t (h.p n))]
def pot (c : ℝ) (v : Space → ℝ) (x : Config N) : ℝ := c + ∑ i, v (x i) + (∑ i, ∑ j, 1/‖x i-x j‖)/2
theorem pot_ins (c v) (i : Fin (N+1)) (x : Config (N+1)) : pot c v x = v (x i) + ∑ j, 1/‖x i-x j‖ + pot c v (fun j => x (i.succAbove j)) := by
  simp only [pot, Fin.sum_univ_succAbove _ i, sum_add_distrib, sub_self, norm_zero, norm_sub_rev _ (x i)]; /-> ⊢ c + (v (x i) + ∑ i_1, v (x (i.succAbove i_1))) + (1 / 0 + ∑ i_1, 1 / ‖x i - x (i.succAbove i_1)‖ + (∑ x_1, 1 / ‖x i - x (i.succAbove x_1)‖ + ∑ x_1, ∑ i_1, 1 / ‖x (i.succAbove x_1) - x (i.succAbove i_1)‖)) / 2 = v (x i) + (1 / 0 + ∑ i_1, 1 / ‖x i - x (i.succAbove i_1)‖) + (c + ∑ i_1, v (x (i.succAbove i_1)) + (∑ x_1, ∑ i_1, 1 / ‖x (i.succAbove x_1) - x (i.succAbove i_1)‖) / 2) -/ ring
theorem pot_perm (c v) (σ : Equiv.Perm (Fin N)) (x : Config N) : pot c v (x ∘ σ) = pot c v x := by
  unfold pot
  --> ⊢ c + ∑ i, v ((x ∘ ⇑σ) i) + (∑ i, ∑ j, 1 / ‖(x ∘ ⇑σ) i - (x ∘ ⇑σ) j‖) / 2 = c + ∑ i, v (x i) + (∑ i, ∑ j, 1 / ‖x i - x j‖) / 2
  rw [← Equiv.sum_comp σ fun i => v (x i), ← Equiv.sum_comp σ fun i => ∑ j, 1/‖x i-x j‖]
  --> ⊢ … = c + ∑ i, v (x (σ i)) + (∑ i, ∑ j, 1 / ‖x (σ i) - x j‖) / 2
  congr 2; /-> ⊢ ∑ i, ∑ j, 1 / ‖(x ∘ ⇑σ) i - (x ∘ ⇑σ) j‖ = ∑ i, ∑ j, 1 / ‖x (σ i) - x j‖ -/ exact sum_congr rfl fun i _ => Equiv.sum_comp σ fun j => 1/‖x (σ i)-x j‖
@[fun_prop] theorem pot_w (c) {v} (h : Weight v) : Weight (pot (N := N) c v) := by unfold pot; /-> ⊢ Weight fun x => c + ∑ i, v (x i) + (∑ i, ∑ j, 1 / ‖x i - x j‖) / 2 -/ fun_prop
end QM
end
end

-- Module Nuc
section
noncomputable section
namespace QM
open Finset Numerics
def nP (a : ℕ) : Space := !₂[nX a, nY a, 0]
theorem nZ0 (a) : 0 ≤ nZ a := by unfold nZ; /-> ⊢ 0 ≤ if a = 0 then 13 else if a = 1 then 5 else if a = 2 then 6 else 1 -/ split_ifs <;> simp
@[simp] theorem nZz : nZ 0 = 13 := by simp [nZ]
theorem nD_eq (a b) : nD a b = ‖nP a-nP b‖ := by
  unfold nD; /-> ⊢ (if a = b then 0 else √((nX a - nX b) ^ 2 + (nY a - nY b) ^ 2)) = ‖nP a - nP b‖ -/ split_ifs with h <;> simp [h, EuclideanSpace.norm_eq, Fin.sum_univ_three, nP]
def vn (y : Space) := -∑ a ∈ range 5, nZ a/‖y-nP a‖
@[fun_prop] theorem vn_w : Weight vn := by unfold vn; fun_prop
theorem vn_eq (y) : -(nuclei.map fun n => n.1/‖y-n.2‖).sum = vn y := by
  simp [nuclei, vn, sum_range_succ, nP, nX, nY, nZ]; /-> ⊢ -‖y - !₂[-1.156, 4.301, 0]‖⁻¹ + -‖y - !₂[-2.572, -3.253, 0]‖⁻¹ + -(13 / ‖y - !₂[0, 1.56, 0]‖) + -(6 / ‖y - !₂[-0.817, -2.19, 0]‖) + -(5 / ‖y - !₂[1.726, -1.637, 0]‖) = -‖y - !₂[-1.156, 4.301, 0]‖⁻¹ + (-‖y - !₂[-2.572, -3.253, 0]‖⁻¹ + (-(6 / ‖y - !₂[-0.817, -2.19, 0]‖) + (-(5 / ‖y - !₂[1.726, -1.637, 0]‖) + -(13 / ‖y - !₂[0, 1.56, 0]‖)))) -/ ring
theorem pairsum {N} (K : Fin N → Fin N → ℝ) (s : ∀ i j, K i j = K j i) : ∑ i, ∑ j, K i j = 2*∑ i, ∑ j ∈ Iio i, K i j + ∑ i, K i i := by
  have a : ∑ i, ∑ j ∈ Iio i, K i j = ∑ i, ∑ j ∈ Ioi i, K i j := by rw [sum_comm' (t' := univ) (s' := Ioi) (by simp)]; simp only [s]
  rw [two_mul]; nth_rw 1 [a]; simp only [← sum_add_distrib]; refine sum_congr rfl fun i _ => ?_
  rw [← sum_disjUnion (disjoint_Ioi_Iio i), Ioi_disjUnion_Iio, Fintype.sum_eq_sum_compl_add i]
theorem mol_eq : molecule 26 13 nuclei = SS 13 (pot (nuclearRepulsion nuclei) vn) := by
  unfold molecule SS; congr 1; ext x
  --> x : Fin 26 → Space  ⊢ coulomb nuclei x + nuclearRepulsion nuclei = pot (nuclearRepulsion nuclei) vn x
  rw [pot, pairsum _ fun i j => by rw [norm_sub_rev]]; simp [coulomb, ← vn_eq]; /-> ⊢ ∑ x_1, ∑ x_2 < x_1, ‖x x_1 - x x_2‖⁻¹ - ∑ x_1, (List.map (fun n => n.1 / ‖x x_1 - n.2‖) nuclei).sum + nuclearRepulsion nuclei = nuclearRepulsion nuclei + -∑ x_1, (List.map (fun n => n.1 / ‖x x_1 - n.2‖) nuclei).sum + ∑ x_1, ∑ x_2 < x_1, ‖x x_1 - x x_2‖⁻¹ -/ ring
end QM
end
end

-- Module Fn
def Fn.Facts : Prop :=
  (∀ «p» : ℕ, «p» < (4 : ℕ) → (∀ «j» : ℕ, «j» < (Numerics.«rn» ((40 : ℕ) + «p»)) → ((Numerics.«rb» ((40 : ℕ) + «p») «j») < (7.3 : ℝ)))) ∧
  (∀ «p» : ℕ, «p» < (26 : ℕ) → ((Numerics.«ra» ((50 : ℕ) + «p») (8 : ℝ)) ≤ (0 : ℝ))) ∧
  True
section
noncomputable section
namespace QM
open Finset Numerics Filter Topology
variable {x y r l z : ℝ} {p d : ℕ}
theorem ra0 (p r) : 0 ≤ ra p r := by unfold ra; /-> ⊢ 0 ≤ ∑ j ∈ range (rn p), |rc p j| * min 1 (max 0 ((rb p j - r) * |rs p j|)) -/ positivity
theorem raA (p) (h : x ≤ y) : ra p y ≤ ra p x := by unfold ra; /-> ⊢ ∑ j ∈ range (rn p), |rc p j| * min 1 (max 0 ((rb p j - y) * |rs p j|)) ≤ ∑ j ∈ range (rn p), |rc p j| * min 1 (max 0 ((rb p j - x) * |rs p j|)) -/ gcongr
theorem raZ (z : ra p x ≤ 0) (h : x ≤ y) : ra p y = 0 := le_antisymm ((raA p h).trans z) (ra0 _ _)
@[fun_prop] theorem ra_c (p) : Continuous (ra p) := by unfold ra; /-> ⊢ Continuous fun r => ∑ j ∈ range (rn p), |rc p j| * min 1 (max 0 ((rb p j - r) * |rs p j|)) -/ fun_prop
@[fun_prop] theorem ra_s (p) : Slow (ra p) := by unfold ra; /-> ⊢ Slow fun r => ∑ j ∈ range (rn p), |rc p j| * min 1 (max 0 ((rb p j - r) * |rs p j|)) -/ fun_prop
@[fun_prop] theorem sp_c (p d) : Continuous (sp p d) := by unfold sp; /-> ⊢ Continuous fun s => ∑ j ∈ range (rn p), |rc p j| * max 0 (rb p j - s) ^ d -/ fun_prop
@[fun_prop] theorem sp_s (p d) : Slow (sp p d) := by unfold sp; /-> ⊢ Slow fun s => ∑ j ∈ range (rn p), |rc p j| * max 0 (rb p j - s) ^ d -/ fun_prop
def sv (p d : ℕ) (s : ℝ) := sp p d s-sp (p+1) d s
@[fun_prop] theorem sv_c (p d) : Continuous (sv p d) := by unfold sv; /-> ⊢ Continuous fun s => sp p d s - sp (p + 1) d s -/ fun_prop
@[fun_prop] theorem sv_s (p d) : Slow (sv p d) := by unfold sv; /-> ⊢ Slow fun s => sp p d s - sp (p + 1) d s -/ fun_prop
theorem tp_d (d : ℕ) (s : ℝ) : HasDerivAt (fun s : ℝ => max 0 s^(d+2)) ((d+2)*max 0 s^(d+1)) s := …  -- left out, as it's proved elsewhere
theorem sv_d (p d s) : HasDerivAt (sv p (d+2)) (-(d+2)*sv p (d+1) s) s := by
  have this (p) : HasDerivAt (sp p (d+2)) (-(d+2)*sp p (d+1) s) s := by
    unfold sp; rw [mul_sum]
    --> ⊢ HasDerivAt (fun s => ∑ j ∈ range (rn p), |rc p j| * max 0 (rb p j - s) ^ (d + 2)) (∑ i ∈ range (rn p), -(↑d + 2) * (|rc p i| * max 0 (rb p i - s) ^ (d + 1))) s
    exact .fun_sum fun j _ => (((tp_d d _).comp s ((hasDerivAt_id' s).const_sub (rb p j))).const_mul _).congr_deriv (by ring)
  exact ((this p).fun_sub (this (p+1))).congr_deriv (by unfold sv; /-> ⊢ -(↑d + 2) * sp p (d + 1) s - -(↑d + 2) * sp (p + 1) (d + 1) s = -(↑d + 2) * (sp p (d + 1) s - sp (p + 1) (d + 1) s) -/ ring)
theorem sv3 (p s) : HasDerivAt (sv p 3) (-3*sv p 2 s) s := (sv_d p 1 s).congr_deriv (by norm_num)
theorem sv2 (p s) : HasDerivAt (sv p 2) (-2*sv p 1 s) s := (sv_d p 0 s).congr_deriv (by norm_num)
theorem svZ (h : Fn.Facts) {s} (l : 7.3 ≤ s) : (∀ d ≠ 0, sv 40 d s = 0) ∧ ∀ d ≠ 0, sv 42 d s = 0 := by
  have (p) (a : p < 4) (d) (n : d ≠ 0) : sp (40+p) d s = 0 := sum_eq_zero fun j m => by
    --> p : ℕ;  a : p < 4;  d : ℕ;  n : d ≠ 0;  j : ℕ;  m : j ∈ range (rn (40 + p))
    --> ⊢ |rc (40 + p) j| * max 0 (rb (40 + p) j - s) ^ d = 0
    rw [max_eq_left (by linarith [h.1 p a j (mem_range.1 m)])]; /-> ⊢ |rc (40 + p) j| * 0 ^ d = 0 -/ simp [n]
  constructor <;> intro d n
  --> d : ℕ;  n : d ≠ 0  ⊢ sv 40 d s = 0
  · exact sub_eq_zero.2 ((this 0 (by simp) d n).trans (this 1 (by simp) d n).symm)
  --> d : ℕ;  n : d ≠ 0
  · exact sub_eq_zero.2 ((this 2 (by simp) d n).trans (this 3 (by simp) d n).symm)
def ev (m : ℕ) (r : ℝ) := eL m r r
def pv (r : ℝ) := -max 0 (ev 12 r)
@[fun_prop] theorem ev_c (m) : Continuous (ev m) := by unfold ev eL; /-> ⊢ Continuous fun r => ra (50 + 2 * m) r - ra (51 + 2 * m) r -/ fun_prop
@[fun_prop] theorem ev_s (m) : Slow (ev m) := by unfold ev eL; /-> ⊢ Slow fun r => ra (50 + 2 * m) r - ra (51 + 2 * m) r -/ fun_prop
@[fun_prop] theorem pv_c : Continuous pv := by unfold pv; /-> ⊢ Continuous fun r => -max 0 (ev 12 r) -/ fun_prop
@[fun_prop] theorem pv_s : Slow pv := by unfold pv; /-> ⊢ Slow fun r => -max 0 (ev 12 r) -/ fun_prop
theorem evZ (h : Fn.Facts) (l : 8 ≤ r) {m} (a : m < 13) : ev m r = 0 := by
  rw [ev, eL, raZ (h.2.1 _ (by omega)) l, show 51+2*m = 50+(2*m+1) by ring, raZ (h.2.1 _ (by omega)) l, sub_self]
structure In (x y r : ℝ) : Prop where
  p : 0 ≤ x
  l : x ≤ r
  u : r ≤ y
theorem mh_le (a : x ≤ r) (b : r ≤ y) : r*z ≤ mh x y z := by
  rcases le_total 0 z with p | p
  --> p : 0 ≤ z
  · exact le_max_of_le_right (by nlinarith)
  --> p : z ≤ 0
  · exact le_max_of_le_left (by nlinarith)
theorem In.r0 (h : In x y r) : 0 ≤ r := h.p.trans h.l
theorem In.sq (h : In x y r) : In (x^2) (y^2) (r^2) := ⟨sq_nonneg _, pow_le_pow_left₀ h.p h.l 2, pow_le_pow_left₀ h.r0 h.u 2⟩
theorem In.hi (h : In x y r) (a : z ≤ l) : r*z ≤ mh x y l := (mul_le_mul_of_nonneg_left a h.r0).trans (mh_le h.l h.u)
theorem In.lo (h : In x y r) (a : l ≤ z) : ml x y l ≤ r*z := by simpa [mh, ml] using h.hi (neg_le_neg a)
theorem In.s (h : In x y r) (p d) : sl p d x y ≤ sv p d (r^2) ∧ sv p d (r^2) ≤ sl p d y x := by
  have a (p) {x y} (h : x ≤ y) : sp p d y ≤ sp p d x := by unfold sp; /-> ⊢ ∑ j ∈ range (rn p), |rc p j| * max 0 (rb p j - y) ^ d ≤ ∑ j ∈ range (rn p), |rc p j| * max 0 (rb p j - x) ^ d -/ gcongr
  exact ⟨sub_le_sub (a _ h.sq.u) (a _ h.sq.l), sub_le_sub (a _ h.sq.l) (a _ h.sq.u)⟩
theorem In.e (h : In x y r) (m) : eL m x y ≤ ev m r ∧ ev m r ≤ eL m y x := ⟨sub_le_sub (raA _ h.u) (raA _ h.l), sub_le_sub (raA _ h.l) (raA _ h.u)⟩
theorem In.pp (h : In x y r) : pL x y ≤ pv r ∧ pv r ≤ pL y x := ⟨neg_le_neg (max_le_max le_rfl (h.e _).2), neg_le_neg (max_le_max le_rfl (h.e _).1)⟩
theorem absb (h : x ≤ r ∧ r ≤ y) : |r| ≤ max (-x) y := abs_le'.2 ⟨le_max_of_le_right h.2, le_max_of_le_left (neg_le_neg h.1)⟩
theorem sqb (h : x ≤ r ∧ r ≤ y) : r^2 ≤ max (-x) y^2 := by rw [← sq_abs r]; /-> ⊢ |r| ^ 2 ≤ max (-x) y ^ 2 -/ exact pow_le_pow_left₀ (abs_nonneg _) (absb h) 2
theorem In.ga (h : In x y r) : |sv 40 3 (r^2)| ≤ gA x y := absb (h.s _ _)
theorem In.gl (h : In x y r) : gL x y ≤ sv 40 3 (r^2)-6*(r^2*sv 40 2 (r^2)) := by
  unfold gL; /-> ⊢ sl 40 3 x y - 6 * mh (x ^ 2) (y ^ 2) (sl 40 2 y x) ≤ sv 40 3 (r ^ 2) - 6 * (r ^ 2 * sv 40 2 (r ^ 2)) -/ linarith [(h.s 40 3).1, h.sq.hi (h.s 40 2).2]
theorem cellx (g : ℕ → ℝ) {m n} (l : m ≤ n) (a : g m ≤ r) (b : r < g n) : ∃ i, m ≤ i ∧ i < n ∧ g i ≤ r ∧ r < g (i+1) := by
  induction n, l using Nat.le_induction with
  --> b : r < g m  ⊢ ∃ i, m ≤ i ∧ i < m ∧ g i ≤ r ∧ r < g (i + 1)
  | base => linarith
  | succ n l ih =>
    --> ih : r < g n → ∃ i, m ≤ i ∧ i < n ∧ g i ≤ r ∧ r < g (i + 1);  b : r < g (n + 1)
    --> ⊢ ∃ i, m ≤ i ∧ i < n + 1 ∧ g i ≤ r ∧ r < g (i + 1)
    rcases lt_or_ge r (g n) with c | c
    --> c : r < g n
    · obtain ⟨i, a, b, c⟩ := ih c; /-> i : ℕ;  a : m ≤ i;  b : i < n;  c : g i ≤ r ∧ r < g (i + 1) -/ exact ⟨i, a, by omega, c⟩
    --> c : g n ≤ r
    · exact ⟨n, l, by omega, c, b⟩
theorem slowc {f : ℝ → ℝ} (c : Continuous f) (C) (a : ∀ r, |f r| ≤ C) : Slow f := .of_bounded c.measurable C a
end QM
end
end

-- Module Pr
def Pr.Facts : Prop :=
  (((Numerics.«pg» (0 : ℕ)) ≤ (0 : ℝ)) ∧ (((8 : ℝ) ≤ (Numerics.«pg» (Numerics.«pn»))) ∧ ((0 : ℝ) < (Numerics.«eta» (0 : ℕ))))) ∧
  (∀ «i» : ℕ, «i» < (Numerics.«pn») → (((0 : ℝ) ≤ (Numerics.«pg» «i»)) ∧ (((0 : ℝ) ≤ (Numerics.«pf» «i»)) ∧ (((Numerics.«pg» («i» + (1 : ℕ))) * (Numerics.«gA» (Numerics.«pg» «i») (Numerics.«pg» («i» + (1 : ℕ))))) ≤ ((Numerics.«eta» (0 : ℕ)) * ((Numerics.«pg» (Numerics.«pn»)) - (Numerics.«pg» («i» + (1 : ℕ))))))))) ∧
  (∀ «j» : ℕ, «j» < (Numerics.«pn») → (∀ «i» : ℕ, «i» < («j» + (1 : ℕ)) → ((0 : ℝ) ≤ (Numerics.«pchk» «i» «j» (((Numerics.«pp» «i») + (Numerics.«pp» «j»)) + (∑ «m» ∈ Finset.range (12 : ℕ), (max (Numerics.«mh» (Numerics.«pe» «i» «m») (Numerics.«pE» «i» «m») (Numerics.«pe» «j» «m»)) (Numerics.«mh» (Numerics.«pe» «i» «m») (Numerics.«pE» «i» «m») (Numerics.«pE» «j» «m»))))))))) ∧
  True
section
noncomputable section
namespace QM
open Finset Numerics
open scoped RealInnerProductSpace
def kap (r s : ℝ) := pv r+pv s+∑ m ∈ range 12, ev m r*ev m s
theorem kap_c (r s) : kap r s = kap s r := by simp only [kap, mul_comm, add_comm]
theorem f_pos (F : Fn.Facts) (h : Pr.Facts) {r : ℝ} (p : 0 ≤ r) : 0 ≤ sv 42 3 (r^2) := by
  rcases lt_or_ge r (pg pn) with l | l
  --> l : r < pg pn
  · obtain ⟨i, -, n, a, b⟩ := cellx pg (Nat.zero_le _) (h.1.1.trans p) l
    --> i : ℕ;  n : i < pn;  a : pg i ≤ r;  b : r < pg (i + 1)
    exact (h.2.1 i n).2.1.trans (In.s ⟨(h.2.1 i n).1, a, b.le⟩ _ _).1
  --> l : pg pn ≤ r
  · rw [(svZ F (by nlinarith [h.1.2.1])).2 _ (by simp)]
theorem g_inc {x y r s} (a : 0 ≤ x) (b : x ≤ r) (c : r ≤ s) (d : s ≤ y) : gL x y*(s-r) ≤ s*sv 40 3 (s^2)-r*sv 40 3 (r^2) := by
  have D (r : ℝ) : HasDerivAt (fun r => r*sv 40 3 (r^2)) (sv 40 3 (r^2)-6*(r^2*sv 40 2 (r^2))) r :=
    ((hasDerivAt_id' r).fun_mul ((sv3 40 _).comp r (hasDerivAt_pow 2 r))).congr_deriv (by simp; /-> b : x ≤ r✝;  c : r✝ ≤ s  ⊢ sv 40 3 (r ^ 2) + -(r * (3 * sv 40 2 (r ^ 2) * (2 * r))) = sv 40 3 (r ^ 2) - 6 * (r ^ 2 * sv 40 2 (r ^ 2)) -/ ring)
  exact (convex_Icc x y).mul_sub_le_image_sub_of_le_deriv (f := fun r => r*sv 40 3 (r^2)) (fun r _ => (D r).continuousAt.continuousWithinAt) (fun r _ => (D r).differentiableAt.differentiableWithinAt)
    (fun r m => by rw [(D r).deriv]; have m := interior_subset m; exact In.gl ⟨a, m.1, m.2⟩) r ⟨b, c.trans d⟩ s ⟨b.trans c, d⟩ c
theorem conc {a b K u v d : ℝ} (u0 : 0 ≤ u) (l : u ≤ d) (h : d ≤ v) (p : 0 < d) (h1 : u*K ≤ a) (h2 : v*K ≤ a)
    (h3 : u^3*K ≤ a*u^2+b) (h4 : v^3*K ≤ a*v^2+b) : d^3*K ≤ a*d^2+b := by
  have m := (mh_le (z := K) l h).trans (max_le h1 h2)
  --> m : d * K ≤ a
  rcases le_total 0 b with c | c
  --> c : 0 ≤ b
  · nlinarith [mul_le_mul_of_nonneg_left m (sq_nonneg d)]
  --> c : b ≤ 0
  rcases u0.eq_or_lt with rfl | u0
  --> u0 : 0 ≤ 0;  l : 0 ≤ d;  h1 : 0 * K ≤ a;  h3 : 0 ^ 3 * K ≤ a * 0 ^ 2 + b
  · nlinarith [mul_le_mul_of_nonneg_left m (sq_nonneg d)]
  --> u0 : 0 < u
  have v0 := p.trans_le h
  --> v0 : 0 < v
  rcases l.eq_or_lt with rfl | l; /-> l : u ≤ u;  h : u ≤ v;  p : 0 < u;  m : u * K ≤ a  ⊢ u ^ 3 * K ≤ a * u ^ 2 + b -/ exact h3
  --> l : u < d
  have a1 := sub_nonneg.2 h3; have a2 := sub_nonneg.2 h4; have a3 := sub_pos.2 l; have a4 := sub_nonneg.2 h; have a5 := neg_nonneg.2 c
  --> a1 : 0 ≤ a * u ^ 2 + b - u ^ 3 * K;  a2 : 0 ≤ a * v ^ 2 + b - v ^ 3 * K;  a3 : 0 < d - u
  --> a4 : 0 ≤ v - d;  a5 : 0 ≤ -b
  have a6 : 0 < v-u := by linarith
  apply le_of_mul_le_mul_left _ (show 0 < (v-u)*u^2*v^2 by positivity)
  --> ⊢ (v - u) * u ^ 2 * v ^ 2 * (d ^ 3 * K) ≤ (v - u) * u ^ 2 * v ^ 2 * (a * d ^ 2 + b)
  linarith [(by positivity : 0 ≤ (a*u^2+b-u^3*K)*(v-d)*v^2*d^2+(a*v^2+b-v^3*K)*(d-u)*u^2*d^2+(-b)*(d-u)*(v-d)*(v-u)*(u*v+d*u+d*v))]
def GG (x : Space) : Space := sv 40 3 (‖x‖^2) • x
theorem pair_ok (F : Fn.Facts) (h : Pr.Facts) (x y : Space) (n : x ≠ y) :
    kap ‖x‖ ‖y‖ - (eta 0+sv 42 3 (‖x‖^2)+sv 42 3 (‖y‖^2))/‖x-y‖ ≤ ⟪x-y, GG x-GG y⟫/‖x-y‖^3 := by
  wlog o : ‖x‖ ≤ ‖y‖ generalizing x y
  --> this : ∀ (x y : Space), x ≠ y → ‖x‖ ≤ ‖y‖ → kap ‖x‖ ‖y‖ - (eta 0 + sv 42 3 (‖x‖ ^ 2) + sv 42 3 (‖y‖ ^ 2)) / ‖x - y‖ ≤ ⟪x - y, GG x - GG y⟫ / ‖x - y‖ ^ 3
  --> o : ¬‖x‖ ≤ ‖y‖
  · have := this y x n.symm (le_of_not_ge o)
    --> this : kap ‖y‖ ‖x‖ - (eta 0 + sv 42 3 (‖y‖ ^ 2) + sv 42 3 (‖x‖ ^ 2)) / ‖y - x‖ ≤ ⟪y - x, GG y - GG x⟫ / ‖y - x‖ ^ 3
    rwa [norm_sub_rev, kap_c, add_right_comm, ← inner_neg_neg, neg_sub, neg_sub] at this
  --> o : ‖x‖ ≤ ‖y‖
  have d0 := norm_sub_pos_iff.2 n
  --> d0 : 0 < ‖x - y‖
  suffices ‖x-y‖^3*kap ‖x‖ ‖y‖ ≤ (eta 0+sv 42 3 (‖x‖^2)+sv 42 3 (‖y‖^2))*‖x-y‖^2+⟪x-y, GG x-GG y⟫ by
    --> this : ‖x - y‖ ^ 3 * kap ‖x‖ ‖y‖ ≤ (eta 0 + sv 42 3 (‖x‖ ^ 2) + sv 42 3 (‖y‖ ^ 2)) * ‖x - y‖ ^ 2 + ⟪x - y, GG x - GG y⟫
    field_simp; /-> ⊢ ‖x - y‖ ^ 2 * (kap ‖x‖ ‖y‖ * ‖x - y‖ - (eta 0 + sv 42 3 (‖x‖ ^ 2) + sv 42 3 (‖y‖ ^ 2))) ≤ ⟪x - y, GG x - GG y⟫ -/ linarith
  have d1 := norm_sub_norm_le y x; rw [norm_sub_rev] at d1
  --> d1 : ‖y‖ - ‖x‖ ≤ ‖x - y‖
  have r0 := norm_nonneg x
  --> r0 : 0 ≤ ‖x‖
  have f1 := f_pos F h r0; have f2 := f_pos F h (norm_nonneg y)
  --> f1 : 0 ≤ sv 42 3 (‖x‖ ^ 2);  f2 : 0 ≤ sv 42 3 (‖y‖ ^ 2)
  obtain ⟨⟨g0, g8, e0⟩, h1, h2, -⟩ := h
  --> g0 : pg 0 ≤ 0;  g8 : 8 ≤ pg pn;  e0 : 0 < eta 0
  --> h1 : ∀ i < pn, 0 ≤ pg i ∧ 0 ≤ pf i ∧ pg (i + 1) * gA (pg i) (pg (i + 1)) ≤ eta 0 * (pg pn - pg (i + 1))
  --> h2 : ∀ j < pn, ∀ i < j + 1, 0 ≤ pchk i j (pp i + pp j + ∑ m ∈ range 12, max (mh (pe i m) (pE i m) (pe j m)) (mh (pe i m) (pE i m) (pE j m)))
  rcases le_or_gt (pg pn) ‖y‖ with l | l
  --> l : pg pn ≤ ‖y‖
  · have z (y : Space) (l : pg pn ≤ ‖y‖) : GG y = 0 := by rw [GG, (svZ F (by nlinarith only [l, g8])).1 _ (by simp), zero_smul]
    have k : kap ‖x‖ ‖y‖ ≤ 0 := by
      rw [kap, sum_eq_zero fun m k => by rw [evZ F (g8.trans l) (by grind), mul_zero], add_zero]; /-> ⊢ pv ‖x‖ + pv ‖y‖ ≤ 0 -/ apply add_nonpos <;> simp [pv]
    have b : ‖GG x‖ ≤ eta 0*‖x-y‖ := by
      rcases le_or_gt (pg pn) ‖x‖ with m | m
      --> m : pg pn ≤ ‖x‖
      · rw [z x m, norm_zero]; /-> ⊢ 0 ≤ eta 0 * ‖x - y‖ -/ positivity
      --> m : ‖x‖ < pg pn
      obtain ⟨i, -, n, a, b⟩ := cellx pg (Nat.zero_le _) (g0.trans r0) m
      --> i : ℕ;  n : i < pn;  a : pg i ≤ ‖x‖;  b : ‖x‖ < pg (i + 1)
      rw [GG, norm_smul, mul_comm]
      --> ⊢ ‖x‖ * ‖sv 40 3 (‖x‖ ^ 2)‖ ≤ eta 0 * ‖x - y‖
      exact (mul_le_mul b.le (In.ga ⟨(h1 i n).1, a, b.le⟩) (abs_nonneg _) (by linarith)).trans ((h1 i n).2.2.trans (by gcongr _*?_; /-> ⊢ pg pn - pg (i + 1) ≤ ‖x - y‖ -/ linarith))
    rw [z y l, sub_zero]; grw [k, ← f1, ← f2]
    --> ⊢ ‖x - y‖ ^ 3 * 0 ≤ (eta 0 + 0 + 0) * ‖x - y‖ ^ 2 + ⟪x - y, GG x⟫
    linarith [(abs_le.1 (abs_real_inner_le_norm (x-y) (GG x))).1, mul_le_mul_of_nonneg_left b d0.le]
  --> l : ‖y‖ < pg pn
  have e : ⟪x-y, GG x-GG y⟫ = (sv 40 3 (‖x‖^2)+sv 40 3 (‖y‖^2))/2*‖x-y‖^2+(sv 40 3 (‖x‖^2)-sv 40 3 (‖y‖^2))*(‖x‖^2-‖y‖^2)/2 := by
    simp only [GG, norm_sub_sq_real, inner_sub_left, inner_sub_right, inner_smul_right, real_inner_self_eq_norm_sq, real_inner_comm x y]; /-> ⊢ sv 40 3 (‖x‖ ^ 2) * (‖x‖ ^ 2 - ⟪x, y⟫) - sv 40 3 (‖y‖ ^ 2) * (⟪x, y⟫ - ‖y‖ ^ 2) = … * (‖x‖ ^ 2 - 2 * ⟪x, y⟫ + ‖y‖ ^ 2) + … -/ ring
  have d2 := norm_sub_le x y
  --> d2 : ‖x - y‖ ≤ ‖x‖ + ‖y‖
  rw [e]; clear e; generalize ‖x-y‖ = d, ‖x‖ = r, ‖y‖ = s at *
  --> d r s : ℝ;  o : r ≤ s;  d0 : 0 < d;  d1 : s - r ≤ d;  r0 : 0 ≤ r;  f1 : 0 ≤ sv 42 3 (r ^ 2)
  --> f2 : 0 ≤ sv 42 3 (s ^ 2);  l : s < pg pn;  d2 : d ≤ r + s
  --> ⊢ d ^ 3 * kap r s ≤ (eta 0 + sv 42 3 (r ^ 2) + sv 42 3 (s ^ 2)) * d ^ 2 + ((sv 40 3 (r ^ 2) + sv 40 3 (s ^ 2)) / 2 * d ^ 2 + (sv 40 3 (r ^ 2) - sv 40 3 (s ^ 2)) * (r ^ 2 - s ^ 2) / 2)
  obtain ⟨i, -, ni, a, b⟩ := cellx pg (Nat.zero_le _) (g0.trans r0) (o.trans_lt l)
  --> i : ℕ;  ni : i < pn;  a : pg i ≤ r;  b : r < pg (i + 1)
  obtain ⟨j, ij, nj, a', b'⟩ := cellx pg ni.le (a.trans o) l
  --> j : ℕ;  ij : i ≤ j;  nj : j < pn;  a' : pg j ≤ s;  b' : s < pg (j + 1)
  have I : In _ _ r := ⟨(h1 i ni).1, a, b.le⟩; have J : In _ _ s := ⟨(h1 j nj).1, a', b'.le⟩
  --> I : In (pg i) (pg (i + 1)) r;  J : In (pg j) (pg (j + 1)) s
  obtain ⟨K, k, H⟩ : ∃ K, kap r s ≤ K ∧ 0 ≤ pchk i j K := by
    refine ⟨_, add_le_add (add_le_add I.pp.2 J.pp.2) (sum_le_sum fun m _ => ?_), h2 j nj i (by omega)⟩
    --> m : ℕ;  x✝ : m ∈ range 12
    --> ⊢ ev m r * ev m s ≤ max (mh (pe i m) (pE i m) (pe j m)) (mh (pe i m) (pE i m) (pE j m))
    rw [mul_comm]; /-> ⊢ ev m s * ev m r ≤ max (mh (pe i m) (pE i m) (pe j m)) (mh (pe i m) (pE i m) (pE j m)) -/ refine (mh_le (J.e m).1 (J.e m).2).trans (max_le_max ?_ ?_) <;> rw [mul_comm] <;> exact mh_le (I.e m).1 (I.e m).2
  have fi : pf i ≤ _ := (I.s 42 3).1; have fj : pf j ≤ _ := (J.s 42 3).1
  --> fi : pf i ≤ sv 42 3 (r ^ 2);  fj : pf j ≤ sv 42 3 (s ^ 2)
  have ai : pa i ≤ _ := (I.s 40 3).1; have aj : pa j ≤ _ := (J.s 40 3).1
  --> ai : pa i ≤ sv 40 3 (r ^ 2);  aj : pa j ≤ sv 40 3 (s ^ 2)
  grw [k, ← fi, ← fj]
  --> ⊢ d ^ 3 * K ≤ (eta 0 + pf i + pf j) * d ^ 2 + …
  have m1 : (s-r)*K ≤ mh (pg j-pg (i+1)) (pg (j+1)-pg i) K := mh_le (by linarith) (by linarith)
  have m2 : (r+s)*K ≤ mh (pg j+pg i) (pg (j+1)+pg (i+1)) K := mh_le (by linarith) (by linarith)
  simp only [pchk, le_min_iff, sub_nonneg, max_le_iff] at H
  generalize eta 0+pf i+pf j = F at *
  --> F : ℝ  ⊢ d ^ 3 * K ≤ F * d ^ 2 + …
  have m1 := sub_le_sub_right m1 F; have m2 := sub_le_sub_right m2 F
  --> m1 : (s - r) * K - F ≤ mh (pg j - pg (i + 1)) (pg (j + 1) - pg i) K - F
  --> m2 : (r + s) * K - F ≤ mh (pg j + pg i) (pg (j + 1) + pg (i + 1)) K - F
  generalize mh (pg j-pg (i+1)) (pg (j+1)-pg i) K-F = c, mh (pg j+pg i) (pg (j+1)+pg (i+1)) K-F = e at H m1 m2
  --> c e : ℝ
  --> H : ((c ≤ (pa i + pa j) / 2 ∧ e ≤ (pa i + pa j) / 2) ∧ 0 ≤ ml (pg i) (pg (i + 1)) (pa i - e) + ml (pg j) (pg (j + 1)) (pa j - e)) ∧ 0 ≤ if j ≤ i + 1 then min (ps i) (ps j) - c else pG j - pG (i + 1) - c * (pg j - pg (i + 1)) + ml 0 (pg (i + 1) - pg i) (ps i - c) + ml 0 (pg (j + 1) - pg j) (ps j - c)
  --> m1 : (s - r) * K - F ≤ c;  m2 : (r + s) * K - F ≤ e
  obtain ⟨⟨⟨H1, H2⟩, H3⟩, H4⟩ := H
  --> H4 : 0 ≤ if j ≤ i + 1 then min (ps i) (ps j) - c else pG j - pG (i + 1) - c * (pg j - pg (i + 1)) + ml 0 (pg (i + 1) - pg i) (ps i - c) + ml 0 (pg (j + 1) - pg j) (ps j - c)
  --> H3 : 0 ≤ ml (pg i) (pg (i + 1)) (pa i - e) + ml (pg j) (pg (j + 1)) (pa j - e)
  --> H1 : c ≤ (pa i + pa j) / 2;  H2 : e ≤ (pa i + pa j) / 2
  have u := sub_nonneg.2 o
  --> u : 0 ≤ s - r
  have A : c*(s-r) ≤ s*sv 40 3 (s^2)-r*sv 40 3 (r^2) := by
    have gi : ps i*_ ≤ _ := g_inc I.p a b.le le_rfl; have gj : ps j*_ ≤ _ := g_inc J.p le_rfl a' b'.le
    --> gi : ps i * (pg (i + 1) - r) ≤ pg (i + 1) * sv 40 3 (pg (i + 1) ^ 2) - r * sv 40 3 (r ^ 2)
    --> gj : ps j * (s - pg j) ≤ s * sv 40 3 (s ^ 2) - pg j * sv 40 3 (pg j ^ 2)
    split_ifs at H4 with q
    --> q : j ≤ i + 1;  H4 : 0 ≤ min (ps i) (ps j) - c
    · rw [sub_nonneg, le_min_iff] at H4
      --> H4 : c ≤ ps i ∧ c ≤ ps j
      obtain rfl | rfl : j = i ∨ j = i+1 := by omega
      · grw [H4.1]; /-> ⊢ ps j * (s - r) ≤ s * sv 40 3 (s ^ 2) - r * sv 40 3 (r ^ 2) -/ exact g_inc I.p a o b'.le
      · nlinarith only [gi, gj, H4.1, H4.2, b, a']
    --> q : ¬j ≤ i + 1
    --> H4 : 0 ≤ pG j - pG (i + 1) - c * (pg j - pg (i + 1)) + ml 0 (pg (i + 1) - pg i) (ps i - c) + ml 0 (pg (j + 1) - pg j) (ps j - c)
    have q (i) : pG i = pg i*sv 40 3 (pg i^2) := rfl
    simp only [q] at H4
    --> H4 : 0 ≤ pg j * sv 40 3 (pg j ^ 2) - pg (i + 1) * sv 40 3 (pg (i + 1) ^ 2) - c * (pg j - pg (i + 1)) + ml 0 (pg (i + 1) - pg i) (ps i - c) + ml 0 (pg (j + 1) - pg j) (ps j - c)
    linarith only [gi, gj, H4, In.lo (x := 0) (y := pg (i+1)-pg i) (r := pg (i+1)-r) ⟨le_rfl, by linarith, by linarith⟩ (le_refl (ps i-c)), In.lo (x := 0) (y := pg (j+1)-pg j) (r := s-pg j) ⟨le_rfl, by linarith, by linarith⟩ (le_refl (ps j-c))]
  rw [← add_assoc, ← add_mul]
  --> ⊢ d ^ 3 * K ≤ (F + …) * d ^ 2 + …
  refine conc u d1 d2 d0 (by linarith) (by linarith) ?_ ?_
  --> ⊢ (s - r) ^ 3 * K ≤ … * (s - r) ^ 2 + …
  · linarith only [mul_le_mul_of_nonneg_left A u, mul_le_mul_of_nonneg_left m1 (sq_nonneg (s-r))]
  --> ⊢ (r + s) ^ 3 * K ≤ … * (r + s) ^ 2 + …
  · linarith only [mul_nonneg (H3.trans (add_le_add (I.lo (sub_le_sub_right ai e)) (J.lo (sub_le_sub_right aj e)))) (add_nonneg r0 J.r0), mul_le_mul_of_nonneg_left m2 (sq_nonneg (r+s))]
end QM
end
end

-- Module Ons
def Ons.Facts : Prop :=
  (∀ «t» : ℕ, «t» < (2 : ℕ) → (((0 : ℝ) < (Numerics.«cz» «t»)) ∧ (((0 : ℝ) ≤ (Numerics.«eta» «t»)) ∧ ((Numerics.«eta» «t») ≤ (1 : ℝ))))) ∧
  (∀ «p» : ℕ, «p» < (10 : ℕ) → (∀ «j» : ℕ, «j» < (Numerics.«qn» «p») → ((0 : ℝ) < (Numerics.«qv» «p» «j»)))) ∧
  (∀ «i» : ℕ, «i» < (881 : ℕ) → (∀ «j» : ℕ, «j» < (1541 : ℕ) → (∀ «t» : ℕ, «t» < (2 : ℕ) → (((∑ «a» ∈ Finset.range (5 : ℕ), (Numerics.«ra» (((5 : ℕ) * «t») + «a») (Numerics.«dR» «i» «j» «a»))) ≤ (1 : ℝ)) ∧ ((∑ «a» ∈ Finset.range (5 : ℕ), (Numerics.«ra» ((10 : ℕ) + (((5 : ℕ) * «t») + «a»)) (Numerics.«dR» «i» «j» «a»))) ≤ (Numerics.«mu» «t»)))))) ∧
  True
section
noncomputable section
namespace QM
open Finset Numerics Real
theorem dd_b (n : ℕ) (x : ℝ) : ∃ i < n+1, ∀ X, dd i n X^2 ≤ (x-X)^2 := by
  obtain ⟨i, l, a, b⟩ : ∃ i < n+1, (i = 0 ∨ (i:ℝ)/200 ≤ x) ∧ (i = n ∨ x ≤ (i+1)/200) := by
    induction n with
    --> ⊢ ∃ i < 0 + 1, (i = 0 ∨ ↑i / 200 ≤ x) ∧ (i = 0 ∨ x ≤ (↑i + 1) / 200)
    | zero => exact ⟨0, by simp⟩
    | succ n h =>
      --> h : ∃ i < n + 1, (i = 0 ∨ ↑i / 200 ≤ x) ∧ (i = n ∨ x ≤ (↑i + 1) / 200)
      --> ⊢ ∃ i < n + 1 + 1, (i = 0 ∨ ↑i / 200 ≤ x) ∧ (i = n + 1 ∨ x ≤ (↑i + 1) / 200)
      rcases le_total x ((n+1)/200) with c | c
      --> c : x ≤ (↑n + 1) / 200
      · obtain ⟨i, l, a, b⟩ := h; /-> i : ℕ;  l : i < n + 1;  a : i = 0 ∨ ↑i / 200 ≤ x;  b : i = n ∨ x ≤ (↑i + 1) / 200 -/ exact ⟨i, by omega, a, .inr (b.elim (· ▸ c) id)⟩
      --> c : (↑n + 1) / 200 ≤ x
      · exact ⟨n+1, by simp [c]⟩
  refine ⟨i, l, fun X => ?_⟩
  --> X : ℝ
  rw [← sq_abs (x-X)]; refine pow_le_pow_left₀ (le_max_left _ _) ?_ 2
  --> ⊢ max 0 (max (if i = 0 then 0 else ↑i / 200 - X) (if i = n then 0 else X - (↑i + 1) / 200)) ≤ |x - X|
  grind
theorem part (h : Ons.Facts) {t} (l : t < 2) (x : Space) : ∑ a ∈ range 5, ra (5*t+a) ‖x-nP a‖ ≤ 1 ∧ ∑ a ∈ range 5, ra (10+(5*t+a)) ‖x-nP a‖ ≤ mu t := by
  obtain ⟨i, m, p⟩ := dd_b 880 (x 0+2.6); obtain ⟨j, n, q⟩ := dd_b 1540 (x 1+3.3)
  --> i : ℕ;  m : i < 880 + 1;  p : ∀ (X : ℝ), dd i 880 X ^ 2 ≤ (x.ofLp 0 + 2.6 - X) ^ 2;  j : ℕ
  --> n : j < 1540 + 1;  q : ∀ (X : ℝ), dd j 1540 X ^ 2 ≤ (x.ofLp 1 + 3.3 - X) ^ 2
  have d (a) : dR i j a ≤ ‖x-nP a‖ := by
    rw [dR, sub_le_iff_le_add, sqrt_le_left (by positivity), dX, dY]
    --> ⊢ dd i 880 (nX a + 2.6) ^ 2 + dd j 1540 (nY a + 3.3) ^ 2 + 1e-8 ≤ (‖x - nP a‖ + 1e-4) ^ 2
    have : ‖x-nP a‖^2 = (x 0-nX a)^2+(x 1-nY a)^2+x 2^2 := by simp [EuclideanSpace.real_norm_sq_eq, Fin.sum_univ_three, nP]
    linarith [p (nX a+2.6), q (nY a+3.3), sq_nonneg (x 2), norm_nonneg (x-nP a)]
  exact (h.2.2.1 i m j n t l).imp (sum_le_sum fun a _ => raA _ (d a)).trans (sum_le_sum fun a _ => raA _ (d a)).trans
theorem erf_s (x) : erf x = softCoulomb x 1 := by simp [softCoulomb_eq_erf]
theorem Qs_m (h : Ons.Facts) {t p} (l : t < 2) (m : p < 10) {x y r} (a : 0 ≤ x) (b : x ≤ r) (c : ra (20+p) y ≤ ra (20+p) r) : Qs t p x y ≤ Qs t p r r := sum_le_sum fun j k => by
  --> ⊢ |qc p j| * erf (1 / √(1 / (2 * π * (cz t + ra (20 + p) y) ^ 2) + qv p j) * x) ≤ |qc p j| * erf (1 / √(1 / (2 * π * (cz t + ra (20 + p) r) ^ 2) + qv p j) * r)
  have := (h.1 t l).1; have := h.2.1 p m j (mem_range.1 k); have := ra0 (20+p) y; have := ra0 (20+p) r
  --> this✝² : 0 < cz t;  this✝¹ : 0 < qv p j;  this✝ : 0 ≤ ra (20 + p) y;  this : 0 ≤ ra (20 + p) r
  simp only [erf_s]; gcongr _*?_; apply softCoulomb_mono; /-> ⊢ 1 / √(1 / (2 * π * (cz t + ra (20 + p) y) ^ 2) + qv p j) * x ≤ 1 / √(1 / (2 * π * (cz t + ra (20 + p) r) ^ 2) + qv p j) * r -/ gcongr
def Ub (t a : ℕ) (r : ℝ) := (1-eta t)*Qs t (5*t+a) r r-nZ a+r*(ra (10+(5*t+a)) r-ra (20+(5*t+a)) r+0.0001)
theorem Ub_c (h : Ons.Facts) {t a} (l : t < 2) (m : a < 5) : Continuous (Ub t a) ∧ Slow (Ub t a) := by
  have := (h.1 t l).1
  --> this : 0 < cz t
  have b (x) : |erf x| ≤ 1 := by
    have k (x) (p : 0 ≤ x) : |erf x| ≤ 1 := by rw [erf_s, abs_of_nonneg (softCoulomb_nonneg p _)]; /-> ⊢ softCoulomb x 1 ≤ 1 -/ simpa using softCoulomb_le x one_pos
    rcases le_total 0 x with p | p; /-> p : 0 ≤ x -/ exact k x p
    --> p : x ≤ 0
    have e : erf (-x) = -erf x := by simp only [erf_s, softCoulomb_eq_boys, neg_sq]; /-> ⊢ 2 * -x / √π * boys 0 (x ^ 2 * 1 ^ 2) = -(2 * x / √π * boys 0 (x ^ 2 * 1 ^ 2)) -/ ring
    simpa [e] using k (-x) (by linarith)
  have c : Continuous fun r => Qs t (5*t+a) r r := continuous_finsetSum _ fun j k => by
    --> j : ℕ;  k : j ∈ range (qn (5 * t + a))
    --> ⊢ Continuous fun r => |qc (5 * t + a) j| * erf (1 / √(1 / (2 * π * (cz t + ra (20 + (5 * t + a)) r) ^ 2) + qv (5 * t + a) j) * r)
    have := h.2.1 _ (by omega) j (mem_range.1 k)
    --> this : 0 < qv (5 * t + a) j
    simp only [erf_s]; refine continuous_const.mul (continuous_softCoulomb (.mul (.div continuous_const (.sqrt (.add (.div continuous_const (by fun_prop) fun r => ?_) continuous_const)) fun r => by positivity) continuous_id) continuous_const)
    --> r : ℝ  ⊢ 2 * π * (cz t + ra (20 + (5 * t + a)) r) ^ 2 ≠ 0
    have := ra0 (20+(5*t+a)) r; /-> this : 0 ≤ ra (20 + (5 * t + a)) r -/ positivity
  have s := slowc c (∑ j ∈ range (qn (5*t+a)), |qc (5*t+a) j|) fun r => (abs_sum_le_sum_abs _ _).trans (sum_le_sum fun j _ => by grw [abs_mul, b]; /-> r : ℝ;  j : ℕ;  x✝ : j ∈ range (qn (5 * t + a))  ⊢ |(|qc (5 * t + a) j|)| * 1 ≤ |qc (5 * t + a) j| -/ simp)
  --> s : Slow fun r => Qs t (5 * t + a) r r
  exact ⟨((continuous_const.mul c).sub continuous_const).add (by fun_prop), ((s.const_mul _).sub (.const _)).add (by fun_prop)⟩
def Vee {N} (x : Config N) := ∑ i, ∑ j ∈ Iio i, 1/‖x i-x j‖
theorem pot_I {N} (c v) (x : Config N) : pot c v x = c+∑ i, v (x i)+Vee x := by
  rw [pot, pairsum _ fun i j => by rw [norm_sub_rev]]; /-> ⊢ c + ∑ i, v (x i) + (2 * ∑ i, ∑ j < i, 1 / ‖x i - x j‖ + ∑ i, 1 / ‖x i - x i‖) / 2 = c + ∑ i, v (x i) + Vee x -/ simp [Vee]
theorem ae_off {N} : ∀ᵐ x : Config N, ∀ i a, 0 < ‖x i-nP a‖ := ae_all_iff.2 fun i => ae_all_iff.2 fun a => (ae_particle (volume.ae_ne (nP a)) i).mono fun _ => norm_sub_pos_iff.2
theorem ons (h : Ons.Facts) {t} (l : t < 2) : ∀ᵐ x : Config 26, ∑ i, ∑ a ∈ range 5, Ub t a ‖x i-nP a‖/‖x i-nP a‖ ≤ pot 0 vn x-eta t*Vee x+KO t := by
  filter_upwards [ae_distinct, ae_off] with x d o
  --> x : Config 26;  d : ∀ (i j : Fin 26), i ≠ j → x i ≠ x j;  o : ∀ (i : Fin 26) (a : ℕ), 0 < ‖x i - nP a‖
  obtain ⟨c0, e0, e1⟩ := h.1 t l
  --> c0 : 0 < cz t;  e0 : 0 ≤ eta t;  e1 : eta t ≤ 1
  have e1 := sub_nonneg.2 e1
  --> e1 : 0 ≤ 1 - eta t
  let σ (i) := cz t+∑ a ∈ range 5, ra (20+(5*t+a)) ‖x i-nP a‖
  have s0 (i) : 0 < σ i := add_pos_of_pos_of_nonneg c0 (sum_nonneg fun _ _ => ra0 _ _)
  have v (a) (m : a ∈ range 5) (j) (k : j ∈ range (qn (5*t+a))) := h.2.1 _ (by grind) j (mem_range.1 k)
  --> v : ∀ a ∈ range 5, ∀ j ∈ range (qn (5 * t + a)), 0 < qv (5 * t + a) j
  have O := (onsager_clouds x (w := fun i => 1/(2*π*σ i^2)) (fun i => by have := s0 i; positivity) ((range 5).sigma fun a => range (qn (5*t+a))) (fun p => |qc (5*t+p.1) p.2|) (fun p => nP p.1)
    (v := fun p => qv (5*t+p.1) p.2) fun p m => v _ (mem_sigma.1 m).1 _ (mem_sigma.1 m).2).trans (sum_le_sum fun i _ => sum_le_sum fun j m => softCoulomb_le _ (norm_sub_pos_iff.2 (d i j (mem_Iio.1 m).ne')))
  simp only [sum_sigma] at O
  have O := mul_le_mul_of_nonneg_left O e1
  rw [mul_sub, mul_sum] at O
  have ns (m r) : nsoft m r = softCoulomb m r := (softCoulomb_eq_boys m r).symm
  have k (i) : ∑ a ∈ range 5, Ub t a ‖x i-nP a‖/‖x i-nP a‖ ≤ vn (x i)+(cz t+mu t+0.0005)+(1-eta t)*(∑ a ∈ range 5, ∑ j ∈ range (qn (5*t+a)), |qc (5*t+a) j| * softCoulomb (1/√(1/(2*π*σ i^2)+qv (5*t+a) j)) ‖x i-nP a‖-1/√(2*π*(1/(2*π*σ i^2)))) := by
    have s := s0 i
    --> s : 0 < σ i
    rw [show 2*π*(1/(2*π*σ i^2)) = (1/σ i)^2 by field_simp, sqrt_sq (by positivity), one_div_one_div]
    --> ⊢ … ≤ vn (x i) + (cz t + mu t + 5e-4) + (1 - eta t) * (… - σ i)
    have q : ∑ a ∈ range 5, Qs t (5*t+a) ‖x i-nP a‖ ‖x i-nP a‖/‖x i-nP a‖ ≤ ∑ a ∈ range 5, ∑ j ∈ range (qn (5*t+a)), |qc (5*t+a) j| * softCoulomb (1/√(1/(2*π*σ i^2)+qv (5*t+a) j)) ‖x i-nP a‖ := sum_le_sum fun a m => by
      --> a : ℕ;  m : a ∈ range 5  ⊢ Qs t (5 * t + a) ‖x i - nP a‖ ‖x i - nP a‖ / ‖x i - nP a‖ ≤ …
      rw [Qs, sum_div]; refine sum_le_sum fun j k => ?_
      --> j : ℕ;  k : j ∈ range (qn (5 * t + a))
      --> ⊢ |qc (5 * t + a) j| * erf (1 / √(1 / (2 * π * (cz t + ra (20 + (5 * t + a)) ‖x i - nP a‖) ^ 2) + qv (5 * t + a) j) * ‖x i - nP a‖) / ‖x i - nP a‖ ≤ …
      have := v a m j k; have := ra0 (20+(5*t+a)) ‖x i-nP a‖
      --> this✝ : 0 < qv (5 * t + a) j;  this : 0 ≤ ra (20 + (5 * t + a)) ‖x i - nP a‖
      rw [mul_div_assoc, ← softCoulomb_eq_erf _ (o i a).ne']; gcongr _*?_; apply softCoulomb_mono; gcongr
      --> ⊢ cz t + ra (20 + (5 * t + a)) ‖x i - nP a‖ ≤ σ i
      exact add_le_add le_rfl (single_le_sum (f := fun a => ra (20+(5*t+a)) ‖x i-nP a‖) (fun _ _ => ra0 _ _) m)
    grw [← q, ← (part h l (x i)).2]
    --> ⊢ … ≤ vn (x i) + (cz t + ∑ a ∈ range 5, ra (10 + (5 * t + a)) ‖x i - nP a‖ + 5e-4) + (1 - eta t) * (∑ a ∈ range 5, Qs t (5 * t + a) ‖x i - nP a‖ ‖x i - nP a‖ / ‖x i - nP a‖ - σ i)
    have := mul_nonneg e0 s.le
    --> this : 0 ≤ eta t * σ i
    simp only [Ub, add_div, sub_div, fun a => mul_div_cancel_left₀ (ha := (o i a).ne') (ra (10+(5*t+a)) ‖x i-nP a‖-ra (20+(5*t+a)) ‖x i-nP a‖+0.0001)]
    --> ⊢ ∑ a ∈ range 5, ((1 - eta t) * … / ‖x i - nP a‖ - nZ a / ‖x i - nP a‖ + (ra (10 + (5 * t + a)) ‖x i - nP a‖ - ra (20 + (5 * t + a)) ‖x i - nP a‖ + 1e-4)) ≤ vn (x i) + (cz t + ∑ a ∈ range 5, ra (10 + (5 * t + a)) ‖x i - nP a‖ + 5e-4) + (1 - eta t) * (∑ a ∈ range 5, Qs t (5 * t + a) ‖x i - nP a‖ ‖x i - nP a‖ / ‖x i - nP a‖ - σ i)
    simp only [mul_div_assoc, vn, σ, sum_add_distrib, sum_sub_distrib, ← mul_sum, sum_const, card_range, nsmul_eq_mul] at this ⊢; push_cast; /-> this : 0 ≤ eta t * (cz t + ∑ a ∈ range 5, ra (20 + (5 * t + a)) ‖x i - nP a‖)  ⊢ (long) -/ linarith
  refine (sum_le_sum fun i _ => k i).trans ?_
  --> ⊢ ∑ i, (vn (x i) + (cz t + mu t + 5e-4) + (1 - eta t) * (∑ a ∈ range 5, ∑ j ∈ range (qn (5 * t + a)), |qc (5 * t + a) j| * softCoulomb (1 / √(1 / (2 * π * σ i ^ 2) + qv (5 * t + a) j)) ‖x i - nP a‖ - 1 / √(2 * π * (1 / (2 * π * σ i ^ 2))))) ≤ pot 0 vn x - eta t * Vee x + KO t
  rw [sum_add_distrib, sum_add_distrib, sum_const, pot_I]
  --> ⊢ ∑ x_1, vn (x x_1) + #univ • (cz t + mu t + 5e-4) + ∑ x_1, (1 - eta t) * (∑ a ∈ range 5, ∑ j ∈ range (qn (5 * t + a)), |qc (5 * t + a) j| * softCoulomb (1 / √(1 / (2 * π * σ x_1 ^ 2) + qv (5 * t + a) j)) ‖x x_1 - nP a‖ - 1 / √(2 * π * (1 / (2 * π * σ x_1 ^ 2)))) ≤ 0 + ∑ i, vn (x i) + Vee x - eta t * Vee x + KO t
  simp only [KO, ns, nD_eq, Vee, card_fin, nsmul_eq_mul]; push_cast; linarith only [O]
end QM
end
end

-- Module Grn
section
noncomputable section
namespace QM
open Finset Filter Topology Real
def xa (r : ℝ) : ℝ := min (r/0.000068) 1
def om (r : ℝ) : ℝ := (1-xa r)^2*(2+xa r)/2
def gq (r : ℝ) : ℝ := (5-5*xa r+xa r^3)/(max r 0.000068)^2*(1+26*r+338*r^2)
def gP (r : ℝ) : ℝ := 1/r-26*log r-338*r-34
def gp (r : ℝ) : ℝ := gP 0.000068 - ∫ s in (0.000068:ℝ)..r, gq |s|
variable {r : ℝ}
theorem xa_in (h : r ≤ 0.000068) : xa r = r/0.000068 := min_eq_left ((div_le_one (by norm_num)).2 h)
theorem xa_out (h : 0.000068 ≤ r) : xa r = 1 := min_eq_right ((one_le_div (by norm_num)).2 h)
theorem xa_b (h : 0 ≤ r) : 0 ≤ xa r ∧ xa r ≤ 1 := ⟨by unfold xa; positivity, min_le_right _ _⟩
theorem om_anti {s} (h : 0 ≤ r) (l : r ≤ s) : om s ≤ om r := by
  have a := xa_b h; have b := xa_b (h.trans l); have c : xa r ≤ xa s := by unfold xa; /-> a : 0 ≤ xa r ∧ xa r ≤ 1;  b : 0 ≤ xa s ∧ xa s ≤ 1  ⊢ min (r / 68e-6) 1 ≤ min (s / 68e-6) 1 -/ gcongr
  --> a : 0 ≤ xa r ∧ xa r ≤ 1;  b : 0 ≤ xa s ∧ xa s ≤ 1
  unfold om; /-> ⊢ (1 - xa s) ^ 2 * (2 + xa s) / 2 ≤ (1 - xa r) ^ 2 * (2 + xa r) / 2 -/ linarith [mul_nonneg (sub_nonneg.2 c) (show 0 ≤ 3-xa r^2-xa r*xa s-xa s^2 by nlinarith)]
theorem om_b (h : 0 ≤ r) : 0 ≤ om r ∧ om r ≤ 1 := ⟨by have := (xa_b h).1; unfold om; positivity, (om_anti le_rfl h).trans (by simp [om, xa])⟩
@[fun_prop] theorem xa_c : Continuous xa := by unfold xa; /-> ⊢ Continuous fun r => min (r / 68e-6) 1 -/ fun_prop
@[fun_prop] theorem xa_s : Slow xa := by unfold xa; /-> ⊢ Slow fun r => min (r / 68e-6) 1 -/ fun_prop
@[fun_prop] theorem om_c : Continuous om := by unfold om; fun_prop
@[fun_prop] theorem om_s : Slow om := by unfold om; /-> ⊢ Slow fun r => (1 - xa r) ^ 2 * (2 + xa r) / 2 -/ fun_prop
@[fun_prop] theorem gq_c : Continuous gq := by unfold gq; /-> ⊢ Continuous fun r => (5 - 5 * xa r + xa r ^ 3) / max r 68e-6 ^ 2 * (1 + 26 * r + 338 * r ^ 2) -/ fun_prop (disch := intros; /-> x✝ : ℝ  ⊢ max x✝ 68e-6 ^ 2 ≠ 0 -/ positivity)
theorem gq_in (h : r ≤ 0.000068) : gq r = (5-5*(r/0.000068)+(r/0.000068)^3)/0.000068^2*(1+26*r+338*r^2) := by rw [gq, xa_in h, max_eq_right h]
theorem gq_out (h : 0.000068 ≤ r) : gq r = 1/r^2+26/r+338 := by
  have : 0 < r := by linarith
  rw [gq, xa_out h, max_eq_left h]; field_simp; /-> ⊢ 5 * (1 - 1) + 1 = 1 -/ ring
theorem gq_b (p : 0 ≤ r) : 0 ≤ gq r ∧ gq r ≤ 1.1e9 := by
  rcases le_total r 0.000068 with h | h
  --> h : r ≤ 68e-6
  · obtain ⟨a, b⟩ := xa_b p
    --> a : 0 ≤ xa r;  b : xa r ≤ 1
    have c : 0 ≤ 5-5*xa r+xa r^3 := by linarith [pow_nonneg a 3]
    have d : 5-5*xa r+xa r^3 ≤ 5 := by linarith [pow_le_of_le_one a b (n := 3) (by simp)]
    rw [gq, max_eq_right h]; /-> ⊢ 0 ≤ (5 - 5 * xa r + xa r ^ 3) / 68e-6 ^ 2 * (1 + 26 * r + 338 * r ^ 2) ∧ (5 - 5 * xa r + xa r ^ 3) / 68e-6 ^ 2 * (1 + 26 * r + 338 * r ^ 2) ≤ 11e8 -/ exact ⟨by positivity, le_trans (b := 5/0.000068^2*(1+26*0.000068+338*0.000068^2)) (by gcongr) (by norm_num)⟩
  --> h : 68e-6 ≤ r
  · rw [gq_out h]; /-> ⊢ 0 ≤ 1 / r ^ 2 + 26 / r + 338 ∧ 1 / r ^ 2 + 26 / r + 338 ≤ 11e8 -/ exact ⟨by positivity, le_trans (b := 1/0.000068^2+26/0.000068+338) (by gcongr) (by norm_num)⟩
theorem gq_ab (r : ℝ) : |gq (|r|)| ≤ 1.1e9 := by have := gq_b (abs_nonneg r); rw [abs_of_nonneg this.1]; /-> this : 0 ≤ gq |r| ∧ gq |r| ≤ 11e8  ⊢ gq |r| ≤ 11e8 -/ exact this.2
theorem gp_d (r) : HasDerivAt gp (-gq |r|) r := ((gq_c.comp continuous_abs).integral_hasStrictDerivAt _ r).hasDerivAt.const_sub _
theorem gp_l (r s) : |gp r-gp s| ≤ 1.1e9*|r-s| := convex_univ.norm_image_sub_le_of_norm_hasDerivWithin_le (fun r _ => (gp_d r).hasDerivWithinAt) (fun r _ => by simpa using gq_ab r) trivial trivial
@[fun_prop] theorem gp_t : Tempered gp := .of_lipschitz (LipschitzWith.of_dist_le' gp_l)
@[fun_prop] theorem gp_c : Continuous gp := gp_t.continuous
theorem gp_anti : Antitone gp := antitone_of_hasDerivAt_nonpos gp_d fun r => neg_nonpos.2 (gq_b (abs_nonneg r)).1
theorem gp_out (h : 0.000068 ≤ r) : gp r = gP r := by
  rw [gp, intervalIntegral.integral_eq_sub_of_hasDerivAt (f := fun r => -gP r) _ (Continuous.intervalIntegrable (by fun_prop) _ _)]
  --> ⊢ gP 68e-6 - (-gP r - -gP 68e-6) = gP r
  · ring
  --> ⊢ ∀ x ∈ Set.uIcc 68e-6 r, HasDerivAt (fun r => -gP r) (gq |x|) x
  intro s hs; rw [Set.uIcc_of_le h] at hs
  --> s : ℝ;  hs : s ∈ Set.Icc 68e-6 r  ⊢ HasDerivAt (fun r => -gP r) (gq |s|) s
  have p : 0 < s := by linarith [hs.1]
  have i := hasDerivAt_id' s
  --> i : HasDerivAt (fun x => x) 1 s
  rw [abs_of_pos p, gq_out hs.1]
  --> ⊢ HasDerivAt (fun r => -gP r) (1 / s ^ 2 + 26 / s + 338) s
  exact (((((hasDerivAt_const s 1).fun_div i p.ne').fun_sub ((i.log p.ne').const_mul 26)).fun_sub (i.const_mul 338)).sub_const 34).fun_neg.congr_deriv (by ring)
theorem gp_b (r) : |gp r| ≤ 2e4+1.1e9*|r-0.000068| := by
  have : |gp 0.000068| ≤ 2e4 := by
    have := log_le_log (x := (1/2)^14) (y := 0.000068) (by norm_num) (by norm_num)
    --> this : log ((1 / 2) ^ 14) ≤ log 68e-6
    rw [log_pow] at this; push_cast at this
    --> this : 14 * log (1 / 2) ≤ log 68e-6
    rw [gp_out le_rfl, gP, abs_le]; /-> ⊢ -2e4 ≤ 1 / 68e-6 - 26 * log 68e-6 - 338 * 68e-6 - 34 ∧ 1 / 68e-6 - 26 * log 68e-6 - 338 * 68e-6 - 34 ≤ 2e4 -/ constructor <;> linarith [one_sub_inv_le_log_of_pos (x := 1/2) (by norm_num), log_le_sub_one_of_pos (x := 0.000068) (by norm_num)]
  linarith [gp_l r 0.000068, abs_sub_abs_le_abs_sub (gp r) (gp 0.000068)]
theorem weakrad (c : Space) {F D S : ℝ → ℝ} {f v : Space → ℝ} (t : Test f) (hv : Weight v) (tF : Trial fun x => F ‖x-c‖) (d1 : ∀ r > 0, HasDerivAt F (D r) r) (cD : Continuous D)
    (d2 : ∀ r > 0, r ≠ 0.000068 → HasDerivAt D (S r-2*(D r/r)) r) (sD : Slow fun x => D ‖x-c‖) (wS : Weight fun x => S ‖x-c‖) :
    form₁ v (fun x => F ‖x-c‖) f = ∫ x, (v x*F ‖x-c‖-S ‖x-c‖/2)*f x := by
  have w1 : Weight fun x => D ‖x-c‖/‖x-c‖ := (Weight.inv_norm (Onto.id.sub_const c)).slow_mul sD
  have W := WeakDeriv.radial c (Set.countable_singleton _) cD.continuousOn d2 w1 (wS.sub (w1.const_mul 2))
  --> W : ∀ (k : Fin 3), WeakDeriv (unit k) (fun x => D ‖x - c‖ / ‖x - c‖ * (x - c).ofLp k) fun x => D ‖x - c‖ / ‖x - c‖ + (S ‖x - c‖ - 2 * (D ‖x - c‖ / ‖x - c‖) - D ‖x - c‖ / ‖x - c‖) * ((x - c).ofLp k / ‖x - c‖) ^ 2
  have i1 (k) := ((W k).weight.mul_rapid (t.pd (unit k)).rapid).integrable
  --> i1 : ∀ (k : Fin 3), Integrable (fun x => D ‖x - c‖ / ‖x - c‖ * (x - c).ofLp k * pd (unit k) f x) volume
  have i2 (k) := ((W k).weight'.mul_rapid t.rapid).integrable
  --> i2 : ∀ (k : Fin 3), Integrable (fun x => (D ‖x - c‖ / ‖x - c‖ + (S ‖x - c‖ - 2 * (D ‖x - c‖ / ‖x - c‖) - D ‖x - c‖ / ‖x - c‖) * ((x - c).ofLp k / ‖x - c‖) ^ 2) * f x) volume
  have z := sum_eq_zero (s := univ) fun k _ => (integral_add (i1 k) (i2 k)).trans (eq_neg_iff_add_eq_zero.1 ((W k).by_parts f t))
  --> z : ∑ x, ∫ (a : Space), D ‖a - c‖ / ‖a - c‖ * (a - c).ofLp x * pd (unit x) f a + (D ‖a - c‖ / ‖a - c‖ + (S ‖a - c‖ - 2 * (D ‖a - c‖ / ‖a - c‖) - D ‖a - c‖ / ‖a - c‖) * ((a - c).ofLp x / ‖a - c‖) ^ 2) * f a = 0
  rw [← integral_finsetSum _ fun k _ => (i1 k).fun_add (i2 k)] at z
  --> z : ∫ (a : Space), ∑ i, (D ‖a - c‖ / ‖a - c‖ * (a - c).ofLp i * pd (unit i) f a + (D ‖a - c‖ / ‖a - c‖ + … * ((a - c).ofLp i / ‖a - c‖) ^ 2) * f a) = 0
  have i3 (g) (h : Trial g) : Integrable fun x => ∑ k, pd (unit k) g x*pd (unit k) f x/2+v x*(g x*f x) := by fun_prop
  rw [← sub_eq_zero, form₁, ← integral_sub (i3 _ tF) (((hv.mul_slow tF.slow).sub (wS.div_const 2)).mul_rapid t.rapid).integrable, ← zero_div 2, ← z, ← integral_div]
  --> ⊢ ∫ (a : Space), ∑ k, pd (unit k) (fun x => F ‖x - c‖) a * pd (unit k) f a / 2 + v a * (F ‖a - c‖ * f a) - (v a * F ‖a - c‖ - S ‖a - c‖ / 2) * f a = ∫ (a : Space), (∑ i, (D ‖a - c‖ / ‖a - c‖ * (a - c).ofLp i * pd (unit i) f a + (D ‖a - c‖ / ‖a - c‖ + (S ‖a - c‖ - 2 * (D ‖a - c‖ / ‖a - c‖) - D ‖a - c‖ / ‖a - c‖) * ((a - c).ofLp i / ‖a - c‖) ^ 2) * f a)) / 2
  apply integral_congr_ae
  --> ⊢ (fun a => …) =ᵐ[volume] fun a => …
  filter_upwards [volume.ae_ne c] with x hx
  --> x : Space;  hx : x ≠ c
  --> ⊢ ∑ k, pd (unit k) (fun x => F ‖x - c‖) x * pd (unit k) f x / 2 + v x * (F ‖x - c‖ * f x) - (v x * F ‖x - c‖ - S ‖x - c‖ / 2) * f x = (∑ i, (D ‖x - c‖ / ‖x - c‖ * (x - c).ofLp i * pd (unit i) f x + (D ‖x - c‖ / ‖x - c‖ + (S ‖x - c‖ - 2 * (D ‖x - c‖ / ‖x - c‖) - D ‖x - c‖ / ‖x - c‖) * ((x - c).ofLp i / ‖x - c‖) ^ 2) * f x)) / 2
  have hr := norm_sub_pos_iff.2 hx
  --> hr : 0 < ‖x - c‖
  have hn : ∑ k, ((x - c) k / ‖x - c‖) ^ 2 = 1 := by
    simp only [div_pow, ← Finset.sum_div, ← EuclideanSpace.real_norm_sq_eq]
    --> ⊢ ‖x - c‖ ^ 2 / ‖x - c‖ ^ 2 = 1
    exact div_self (by positivity)
  simp only [pd_comp (f := fun x => ‖x-c‖) (d1 _ hr) ((differentiableAt_id.sub_const c).norm ℝ (sub_ne_zero.2 hx)), pd_norm _ hx, Fin.sum_univ_three, PiLp.sub_apply] at hn ⊢
  --> hn : ((x.ofLp 0 - c.ofLp 0) / ‖x - c‖) ^ 2 + ((x.ofLp 1 - c.ofLp 1) / ‖x - c‖) ^ 2 + ((x.ofLp 2 - c.ofLp 2) / ‖x - c‖) ^ 2 = 1
  --> ⊢ (long)
  linear_combination (3*D ‖x-c‖/‖x-c‖-S ‖x-c‖)*f x/2*hn
def src (r : ℝ) := 5*om r*(1+26*r+338*r^2)/0.000068^2/r - 4394*(5*xa r^2-5*xa r^3+xa r^5)
theorem gq_d (p : 0 < r) (n : r ≠ 0.000068) : HasDerivAt gq (2*src r+26*gq r-2*gq r/r) r := by
  have i := hasDerivAt_id' r
  --> i : HasDerivAt (fun x => x) 1 r
  rcases n.lt_or_gt with h | h
  --> h : r < 68e-6
  · have x := i.div_const 0.000068
    --> x : HasDerivAt (fun x => x / 68e-6) (1 / 68e-6) r
    refine (((((x.const_mul 5).const_sub 5).fun_add (x.fun_pow 3)).div_const (0.000068^2)).fun_mul (((i.const_mul 26).const_add 1).fun_add ((i.fun_pow 2).const_mul 338))).congr_of_eventuallyEq ((eventually_le_nhds h).mono fun _ => gq_in) |>.congr_deriv ?_
    --> ⊢ (-(5 * (1 / 68e-6)) + ↑3 * (r / 68e-6) ^ (3 - 1) * (1 / 68e-6)) / 68e-6 ^ 2 * (1 + 26 * r + 338 * r ^ 2) + (5 - 5 * (r / 68e-6) + (r / 68e-6) ^ 3) / 68e-6 ^ 2 * (26 * 1 + 338 * (↑2 * r ^ (2 - 1) * 1)) = 2 * src r + 26 * gq r - 2 * gq r / r
    rw [src, om, gq_in h.le, xa_in h.le]; norm_num; field_simp; ring
  --> h : 68e-6 < r
  · refine ((((hasDerivAt_const r 1).fun_div (i.fun_pow 2) (by positivity)).fun_add ((hasDerivAt_const r 26).fun_div i p.ne')).add_const 338).congr_of_eventuallyEq ((eventually_ge_nhds h).mono fun _ => gq_out) |>.congr_deriv ?_
    --> ⊢ (0 * r ^ 2 - 1 * (↑2 * r ^ (2 - 1) * 1)) / (r ^ 2) ^ 2 + (0 * r - 26 * 1) / r ^ 2 = 2 * src r + 26 * gq r - 2 * gq r / r
    rw [src, om, gq_out h.le, xa_out h.le]; norm_num; field_simp; /-> ⊢ -2 + -(r * 26) = r * (-(r ^ 2 * 8788) + 26 * (1 + r * 26 + r ^ 2 * 338)) - 2 * (1 + r * 26 + r ^ 2 * 338) -/ ring
def ph (c x : Space) := exp (-13*‖x-c‖)
def gg (c x : Space) := gp ‖x-c‖*exp (-13*‖x-c‖)
@[fun_prop] theorem ph_t (c) : Trial (ph c) := by unfold ph; /-> ⊢ Trial fun x => rexp (-13 * ‖x - c‖) -/ fun_prop (disch := positivity)
@[fun_prop] theorem gg_t (c) : Trial (gg c) := by unfold gg; /-> ⊢ Trial fun x => gp ‖x - c‖ * rexp (-13 * ‖x - c‖) -/ fun_prop (disch := positivity)
theorem radball (c : Space) {F : ℝ → ℝ} (m : Measurable F) {R : ℝ} (p : 0 ≤ R) (z : ∀ r > R, F r = 0) (G : ℝ → ℝ) (e : ∀ r > 0, r ≤ R → 4*π*r^2*F r = G r) :
    ∫ x, F ‖x-c‖ = ∫ r in 0..R, G r := by
  rw [(Transforms.radial c F m).integral, intervalIntegral.integral_of_le p, setIntegral_eq_of_subset_of_forall_sdiff_eq_zero (s := Set.Ioc 0 R) measurableSet_Ioi (fun _ h => h.1) fun r h => by rw [z r (by grind)]; /-> r : ℝ;  h : r ∈ Set.Ioi 0 \ Set.Ioc 0 R  ⊢ 4 * π * r ^ 2 * 0 = 0 -/ simp]
  --> ⊢ ∫ (x : ℝ) in Set.Ioc 0 R, 4 * π * x ^ 2 * F x ∂volume = ∫ (x : ℝ) in Set.Ioc 0 R, G x ∂volume
  exact setIntegral_congr_fun measurableSet_Ioc fun r h => e r h.1 h.2
theorem om_int (c : Space) : ∫ x, om ‖x-c‖/‖x-c‖ = 2*π*0.000068^2/5 := by
  rw [radball c (F := fun r => om r/r) (by fun_prop) (R := 0.000068) (by norm_num) (fun r h => by simp [om, xa_out h.le]) (fun r => π*(4*r^1-6/0.000068*r^2+2/0.000068^3*r^4)) fun r p h => by rw [om, xa_in h]; norm_num; field_simp; /-> r : ℝ;  p : r > 0;  h : r ≤ 68e-6  ⊢ 4 * (17 - r * 250000) ^ 2 * (17 * 2 + r * 250000) * 4913 = 17 ^ 2 * 2 * ((4 * 17 - r * 1500000) * 4913 + r ^ 3 * 17 * 31250000000000000) -/ ring]
  --> ⊢ ∫ (r : ℝ) in 0..68e-6, π * (4 * r ^ 1 - 6 / 68e-6 * r ^ 2 + 2 / 68e-6 ^ 3 * r ^ 4) = 2 * π * 68e-6 ^ 2 / 5
  simp (disch := exact Continuous.intervalIntegrable (by fun_prop) _ _) only [intervalIntegral.integral_const_mul, intervalIntegral.integral_add, intervalIntegral.integral_sub, integral_pow]
  --> ⊢ π * (4 * ((68e-6 ^ (1 + 1) - 0 ^ (1 + 1)) / (↑1 + 1)) - 6 / 68e-6 * ((68e-6 ^ (2 + 1) - 0 ^ (2 + 1)) / (↑2 + 1)) + 2 / 68e-6 ^ 3 * ((68e-6 ^ (4 + 1) - 0 ^ (4 + 1)) / (↑4 + 1))) = 2 * π * 68e-6 ^ 2 / 5
  norm_num; /-> ⊢ π * (289 / 156250000000) = 2 * π * (289 / 62500000000) / 5 -/ ring
theorem src_b (p : 0 < r) : ∃ θ, |θ| ≤ 1.0846e9 ∧ src r+4394+13*om r/r*gp r = om r/r*θ := by
  rcases le_total r 0.000068 with h | h
  swap; /-> h : 68e-6 ≤ r -/ exact ⟨0, by norm_num, by simp [src, om, xa_out h]⟩
  --> h : r ≤ 68e-6
  obtain ⟨a, b⟩ := xa_b p.le
  --> a : 0 ≤ xa r;  b : xa r ≤ 1
  have := sub_nonneg.2 b
  --> this : 0 ≤ 1 - xa r
  refine ⟨5*(1+26*r+338*r^2)/0.000068^2+8788*r*(1-xa r)*(1+3*xa r+xa r^2)/(2+xa r)+13*gp r, ?_, by unfold src om; generalize (0.000068:ℝ)^2 = A; field_simp; /-> A : ℝ  ⊢ 5 * (1 - xa r) ^ 2 * (2 + xa r) * (1 + 26 * r + r ^ 2 * 338) / A - xa r ^ 2 * 2 * r * 4394 * (5 * (1 - xa r) + xa r ^ 3) + 2 * r * 4394 + (1 - xa r) ^ 2 * (2 + xa r) * 13 * gp r = (1 - xa r) ^ 2 * (5 * (2 + xa r) * (1 + 26 * r + r ^ 2 * 338) / A + (1 - xa r) * r * 8788 * (1 + xa r * 3 + xa r ^ 2) + (2 + xa r) * 13 * gp r) -/ ring⟩
  --> ⊢ |5 * (1 + 26 * r + 338 * r ^ 2) / 68e-6 ^ 2 + 8788 * r * (1 - xa r) * (1 + 3 * xa r + xa r ^ 2) / (2 + xa r) + 13 * gp r| ≤ 10846e5
  grw [abs_add_le, abs_of_nonneg (by positivity), abs_mul, gp_b, show |r-0.000068| ≤ 0.000068 by rw [abs_le]; /-> ⊢ -68e-6 ≤ r - 68e-6 ∧ r - 68e-6 ≤ 68e-6 -/ constructor <;> linarith]
  --> ⊢ … + |13| * (2e4 + 11e8 * 68e-6) ≤ 10846e5
  exact le_trans (b := 5*(1+26*0.000068+338*0.000068^2)/0.000068^2+8788*0.000068*(1-0)*(1+3*1+1^2)/(2+0)+|13| * (2e4+1.1e9*0.000068)) (by gcongr) (by norm_num)
def v0 (c x : Space) := (13*om ‖x-c‖-13)/‖x-c‖
@[fun_prop] theorem v0_w (c) : Weight (v0 c) := by unfold v0; /-> ⊢ Weight fun x => (13 * om ‖x - c‖ - 13) / ‖x - c‖ -/ fun_prop
theorem green1 (c : Space) {k : ℝ} (k0 : 0 < k) {f} (t : Test f) (a b : ℝ) (ha : ∫ y, ph c y*f y = a) (hb : ∫ y, gg c y*f y = b) :
    a*form₁ (v0 c) (gg c) f - b*form₁ (v0 c) (ph c) f ≤ (∫ y, k*(om ‖y-c‖/‖y-c‖)*f y^2) - (4394-1.7092e9/k)*a^2+1/k*b^2 := by
  have E (r : ℝ) := ((hasDerivAt_id' r).const_mul (-13)).exp
  --> E : ∀ (r : ℝ), HasDerivAt (fun x => rexp (-13 * x)) (rexp (-13 * r) * (-13 * 1)) r
  have P (r : ℝ) (p : 0 < r) : HasDerivAt gp (-gq r) r := by simpa [abs_of_pos p] using gp_d r
  have sq : Slow fun x : Space => gq ‖x-c‖ := .of_bounded (by fun_prop) _ fun x => by simpa using gq_ab ‖x-c‖
  have sp := gp_t.slow
  --> sp : Slow gp
  have h1 : form₁ (v0 c) (ph c) f = ∫ x, (v0 c x*ph c x-(169-26/‖x-c‖)*ph c x/2)*f x :=
    weakrad c (F := fun r => exp (-13*r)) (S := fun r => (169-26/r)*exp (-13*r)) t (v0_w c) (ph_t c) (fun r _ => E r) (by fun_prop) (fun r _ _ => ((E r).mul_const _).congr_deriv (by ring)) ((ph_t c).slow.mul (.const _)) (Weight.mul_slow (by fun_prop) (ph_t c).slow)
  have h2 : form₁ (v0 c) (gg c) f = ∫ x, (v0 c x*gg c x-((169-26/‖x-c‖)*gp ‖x-c‖-2*src ‖x-c‖)*ph c x/2)*f x :=
    weakrad c (F := fun r => gp r*exp (-13*r)) (D := fun r => (-gq r-13*gp r)*exp (-13*r)) (S := fun r => ((169-26/r)*gp r-2*src r)*exp (-13*r)) t (v0_w c) (gg_t c)
      (fun r p => ((P r p).fun_mul (E r)).congr_deriv (by ring)) (by fun_prop) (fun r p n => (((gq_d p n).fun_neg.fun_sub ((P r p).const_mul 13)).fun_mul (E r)).congr_deriv (by ring))
      ((sq.neg.sub (by fun_prop)).mul (ph_t c).slow) (Weight.mul_slow (by unfold src; fun_prop) (ph_t c).slow)
  have io : Integrable fun x => om ‖x-c‖/‖x-c‖ := .of_integral_ne_zero (by rw [om_int]; /-> ⊢ 2 * π * 68e-6 ^ 2 / 5 ≠ 0 -/ positivity)
  have tp := ph_t c; have tg := gg_t c
  --> tp : Trial (ph c);  tg : Trial (gg c)
  have i2 : Integrable fun x => (v0 c x*gg c x-((169-26/‖x-c‖)*gp ‖x-c‖-2*src ‖x-c‖)*ph c x/2)*f x := by unfold src; /-> ⊢ Integrable (fun x => (v0 c x * gg c x - ((169 - 26 / ‖x - c‖) * gp ‖x - c‖ - 2 * (5 * om ‖x - c‖ * (1 + 26 * ‖x - c‖ + 338 * ‖x - c‖ ^ 2) / 68e-6 ^ 2 / ‖x - c‖ - 4394 * (5 * xa ‖x - c‖ ^ 2 - 5 * xa ‖x - c‖ ^ 3 + xa ‖x - c‖ ^ 5))) * ph c x / 2) * f x) volume -/ fun_prop
  have : ∫ x, a*((v0 c x*gg c x-((169-26/‖x-c‖)*gp ‖x-c‖-2*src ‖x-c‖)*ph c x/2)*f x) ≤ ∫ x, b*((v0 c x*ph c x-(169-26/‖x-c‖)*ph c x/2)*f x) + k*(om ‖x-c‖/‖x-c‖)*f x^2 +
      (169/2*b-4394*a)*(ph c x*f x) - 169/2*a*(gg c x*f x) + (1.0001*1.0846e9^2*a^2+10001*169*b^2)/(4*k)*(om ‖x-c‖/‖x-c‖) := by
    refine integral_mono_ae (i2.const_mul _) (.fun_add (by fun_prop) (io.const_mul _)) ?_
    --> ⊢ (fun x => …) ≤ᵐ[volume] fun x => …
    filter_upwards [volume.ae_ne c] with x hx
    --> x : Space;  hx : x ≠ c
    --> ⊢ a * ((v0 c x * gg c x - ((169 - 26 / ‖x - c‖) * gp ‖x - c‖ - 2 * src ‖x - c‖) * ph c x / 2) * f x) ≤ b * ((v0 c x * ph c x - (169 - 26 / ‖x - c‖) * ph c x / 2) * f x) + k * (om ‖x - c‖ / ‖x - c‖) * f x ^ 2 + (169 / 2 * b - 4394 * a) * (ph c x * f x) - 169 / 2 * a * (gg c x * f x) + (1.0001 * 10846e5 ^ 2 * a ^ 2 + 10001 * 169 * b ^ 2) / (4 * k) * (om ‖x - c‖ / ‖x - c‖)
    have p := norm_sub_pos_iff.2 hx
    --> p : 0 < ‖x - c‖
    obtain ⟨θ, l, e⟩ := src_b p
    --> θ : ℝ;  l : |θ| ≤ 10846e5
    --> e : src ‖x - c‖ + 4394 + 13 * om ‖x - c‖ / ‖x - c‖ * gp ‖x - c‖ = om ‖x - c‖ / ‖x - c‖ * θ
    have p1 : |ph c x| ≤ 1 := by simp [ph]
    have l : (ph c x*(a*θ-13*b))^2 ≤ 1.0001*1.0846e9^2*a^2+10001*169*b^2 := by
      grw [mul_pow, ← sq_abs (ph c x), p1, ← l, sq_abs]; /-> ⊢ 1 ^ 2 * (a * θ - 13 * b) ^ 2 ≤ 1.0001 * θ ^ 2 * a ^ 2 + 10001 * 169 * b ^ 2 -/ linarith [sq_nonneg (a*θ+130000*b)]
    have l : f x*(ph c x*(a*θ-13*b))-k*f x^2 ≤ (1.0001*1.0846e9^2*a^2+10001*169*b^2)/(4*k) := by
      rw [le_div_iff₀ (by positivity)]; /-> ⊢ (f x * (ph c x * (a * θ - 13 * b)) - k * f x ^ 2) * (4 * k) ≤ 1.0001 * 10846e5 ^ 2 * a ^ 2 + 10001 * 169 * b ^ 2 -/ linarith [sq_nonneg (ph c x*(a*θ-13*b)-2*k*f x)]
    rw [show gg c x = gp ‖x-c‖*ph c x from rfl, v0]
    --> ⊢ a * (((13 * om ‖x - c‖ - 13) / ‖x - c‖ * (gp ‖x - c‖ * ph c x) - …) * f x) ≤ b * (((13 * om ‖x - c‖ - 13) / ‖x - c‖ * ph c x - (169 - 26 / ‖x - c‖) * ph c x / 2) * f x) + … + … - 169 / 2 * a * (gp ‖x - c‖ * ph c x * f x) + …
    linear_combination mul_le_mul_of_nonneg_left l (div_nonneg (om_b p.le).1 p.le) + a*ph c x*f x*e
  rw [integral_add (by fun_prop) (io.const_mul _), integral_const_mul, integral_const_mul, om_int] at this
  --> this : a * ∫ (a : Space), (v0 c a * gg c a - ((169 - 26 / ‖a - c‖) * gp ‖a - c‖ - 2 * src ‖a - c‖) * ph c a / 2) * f a ≤ (∫ (a_1 : Space), b * ((v0 c a_1 * ph c a_1 - (169 - 26 / ‖a_1 - c‖) * ph c a_1 / 2) * f a_1) + k * (om ‖a_1 - c‖ / ‖a_1 - c‖) * f a_1 ^ 2 + (169 / 2 * b - 4394 * a) * (ph c a_1 * f a_1) - 169 / 2 * a * (gg c a_1 * f a_1)) + … * (2 * π * 68e-6 ^ 2 / 5)
  isplit at this; rw [← h1, ← h2, ha, hb] at this
  --> this : a * form₁ (v0 c) (gg c) f ≤ (b * form₁ (v0 c) (ph c) f + ∫ (a : Space), k * (om ‖a - c‖ / ‖a - c‖) * f a ^ 2) + (169 / 2 * b - 4394 * a) * a - 169 / 2 * a * b + …
  grw [pi_lt_d4.le] at this
  --> this : a * form₁ (v0 c) (gg c) f ≤ … + … * (2 * 3.1416 * 68e-6 ^ 2 / 5)
  have u : 0 ≤ a^2/k := by positivity
  have v : 0 ≤ b^2/k := by positivity
  generalize (∫ y, k*(om ‖y-c‖/‖y-c‖)*f y^2) = I at this ⊢
  --> I : ℝ
  --> this : a * form₁ (v0 c) (gg c) f ≤ b * form₁ (v0 c) (ph c) f + I + (169 / 2 * b - 4394 * a) * a - 169 / 2 * a * b + …
  --> ⊢ a * form₁ (v0 c) (gg c) f - b * form₁ (v0 c) (ph c) f ≤ I - (4394 - 17092e5 / k) * a ^ 2 + 1 / k * b ^ 2
  ring_nf at this u v ⊢; /-> this : a * form₁ (v0 c) (gg c) f ≤ -(a ^ 2 * 4394) + a ^ 2 * k⁻¹ * (333796193770618887 / 195312500) + b * form₁ (v0 c) (ph c) f + b ^ 2 * k⁻¹ * (1918177868607 / 781250000000000) + I;  u : 0 ≤ a ^ 2 * k⁻¹;  v : 0 ≤ b ^ 2 * k⁻¹  ⊢ … ≤ -(a ^ 2 * 4394) + a ^ 2 * k⁻¹ * 1709200000 + b ^ 2 * k⁻¹ + I -/ linarith
end QM
end
end

-- Module Co
def Co.Facts : Prop :=
  ((Numerics.«ra» (80 : ℕ) (8 : ℝ)) ≤ (0 : ℝ)) ∧
  (∀ «t» : ℕ, «t» < (2 : ℕ) → (∀ «a» : ℕ, «a» < (5 : ℕ) → (((Numerics.«ra» ((20 : ℕ) + (((5 : ℕ) * «t») + «a»)) (8 : ℝ)) ≤ (0 : ℝ)) ∧ ((Numerics.«nZ» «a») ≤ (((1 : ℝ) - (Numerics.«eta» «t»)) * (Numerics.«Qs» «t» (((5 : ℕ) * «t») + «a») (8 : ℝ) (8 : ℝ))))))) ∧
  (∀ «a» : ℕ, «a» < (4 : ℕ) → ((2.9 : ℝ) ≤ (Numerics.«nD» («a» + (1 : ℕ)) (0 : ℕ)))) ∧
  True
section
noncomputable section
namespace QM
open Finset Numerics
variable {x y r : ℝ}
theorem Ot0 (d r) : 0 ≤ Ot d r := sum_nonneg fun a _ => div_nonneg (nZ0 _) (by positivity)
theorem OtM (d) (h : x ≤ y) : Ot d x ≤ Ot d y := sum_le_sum fun a _ => by have := nZ0 (a+1); /-> this : 0 ≤ nZ (a + 1)  ⊢ nZ (a + 1) / max (nD (a + 1) 0 - x) 0.1 ^ d ≤ nZ (a + 1) / max (nD (a + 1) 0 - y) 0.1 ^ d -/ gcongr
@[fun_prop] theorem Ot_c (d) : Continuous (Ot d) := continuous_finsetSum _ fun a _ => .div continuous_const (by fun_prop) fun _ => by positivity
@[fun_prop] theorem Ot_s (d) : Slow (Ot d) := slowc (Ot_c d) (∑ a ∈ range 4, nZ (a+1)/0.1^d) fun r => by
  --> ⊢ |Ot d r| ≤ ∑ a ∈ range 4, nZ (a + 1) / 0.1 ^ d
  rw [abs_of_nonneg (Ot0 _ _)]; /-> ⊢ Ot d r ≤ ∑ a ∈ range 4, nZ (a + 1) / 0.1 ^ d -/ exact sum_le_sum fun a _ => by have := nZ0 (a+1); gcongr; /-> a : ℕ;  x✝ : a ∈ range 4;  this : 0 ≤ nZ (a + 1)  ⊢ 0.1 ≤ max (nD (a + 1) 0 - r) 0.1 -/ exact le_max_right _ _
def U0 (r : ℝ) := -13*(sv 42 3 (r^2)+sv 40 3 (r^2))-|bz| * om r+r*(25*pv r-Ot 1 r*sv 42 3 (r^2)-r*|sv 40 3 (r^2)| * Ot 2 r-∑ m ∈ range 12, (ev m r*et m+ev m r^2/2))
def Ux (t : ℕ) (r : ℝ) := if t = 0 then U0 r else -(|lam| * (r*ra 80 r))
def Ax (p : ℕ) (r : ℝ) := if p = 0 then -6*sv 40 2 (r^2) else 0
def Bx (p : ℕ) (r : ℝ) := if p = 0 then sv 42 3 (r^2)/2+sv 40 3 (r^2) else 0
def Cx (p : ℕ) (r : ℝ) := if p = 0 then 12*(r^2*sv 40 1 (r^2))-3*sv 42 2 (r^2)-15*sv 40 2 (r^2) else 0
def Bt (p : ℕ) (r : ℝ) := ra p r/2+Bx p r
def Ut (t a : ℕ) (r : ℝ) := Ub t a r+if a = 0 then Ux t r else 0
@[fun_prop] theorem Ux_c (t) : Continuous (Ux t) := by unfold Ux U0; /-> ⊢ Continuous fun r => if t = 0 then -13 * (sv 42 3 (r ^ 2) + sv 40 3 (r ^ 2)) - |bz| * om r + r * (25 * pv r - Ot 1 r * sv 42 3 (r ^ 2) - r * |sv 40 3 (r ^ 2)| * Ot 2 r - ∑ m ∈ range 12, (ev m r * et m + ev m r ^ 2 / 2)) else -(|lam| * (r * ra 80 r)) -/ split_ifs <;> fun_prop
@[fun_prop] theorem Ux_s (t) : Slow (Ux t) := by unfold Ux U0; /-> ⊢ Slow fun r => if t = 0 then -13 * (sv 42 3 (r ^ 2) + sv 40 3 (r ^ 2)) - |bz| * om r + r * (25 * pv r - Ot 1 r * sv 42 3 (r ^ 2) - r * |sv 40 3 (r ^ 2)| * Ot 2 r - ∑ m ∈ range 12, (ev m r * et m + ev m r ^ 2 / 2)) else -(|lam| * (r * ra 80 r)) -/ split_ifs <;> fun_prop
@[fun_prop] theorem Ax_c (t) : Continuous (Ax t) := by unfold Ax; /-> ⊢ Continuous fun r => if t = 0 then -6 * sv 40 2 (r ^ 2) else 0 -/ split_ifs <;> fun_prop
@[fun_prop] theorem Ax_s (t) : Slow (Ax t) := by unfold Ax; /-> ⊢ Slow fun r => if t = 0 then -6 * sv 40 2 (r ^ 2) else 0 -/ split_ifs <;> fun_prop
@[fun_prop] theorem Bx_s (t) : Slow (Bx t) := by unfold Bx; /-> ⊢ Slow fun r => if t = 0 then sv 42 3 (r ^ 2) / 2 + sv 40 3 (r ^ 2) else 0 -/ split_ifs <;> fun_prop
@[fun_prop] theorem Bt_c (t) : Continuous (Bt t) := by unfold Bt Bx; /-> ⊢ Continuous fun r => ra t r / 2 + if t = 0 then sv 42 3 (r ^ 2) / 2 + sv 40 3 (r ^ 2) else 0 -/ split_ifs <;> fun_prop
@[fun_prop] theorem Bt_s (t) : Slow (Bt t) := by unfold Bt; /-> ⊢ Slow fun r => ra t r / 2 + Bx t r -/ fun_prop
@[fun_prop] theorem Cx_c (t) : Continuous (Cx t) := by unfold Cx; /-> ⊢ Continuous fun r => if t = 0 then 12 * (r ^ 2 * sv 40 1 (r ^ 2)) - 3 * sv 42 2 (r ^ 2) - 15 * sv 40 2 (r ^ 2) else 0 -/ split_ifs <;> fun_prop
@[fun_prop] theorem Cx_s (t) : Slow (Cx t) := by unfold Cx; /-> ⊢ Slow fun r => if t = 0 then 12 * (r ^ 2 * sv 40 1 (r ^ 2)) - 3 * sv 42 2 (r ^ 2) - 15 * sv 40 2 (r ^ 2) else 0 -/ split_ifs <;> fun_prop
theorem Ut_c (h : Ons.Facts) {t a} (l : t < 2) (m : a < 5) : Continuous (Ut t a) ∧ Slow (Ut t a) :=
  ⟨(Ub_c h l m).1.add (by split_ifs <;> fun_prop), (Ub_c h l m).2.add (by fun_prop)⟩
theorem In.ul (I : In x y r) (h : Ons.Facts) {t a} (l : t < 2) (m : a < 5) : UL t a x y ≤ Ut t a r := by
  have r0 := I.r0; have y0 := r0.trans I.u
  --> r0 : 0 ≤ r;  y0 : 0 ≤ y
  refine add_le_add (add_le_add (sub_le_sub_right (mul_le_mul_of_nonneg_left (Qs_m h l (by omega) I.p I.l (raA _ I.u)) (sub_nonneg.2 (h.1 t l).2.2)) _) (I.lo (by grw [raA _ I.u, raA (20+_) I.l]))) ?_
  --> ⊢ (if a = 0 then if t = 0 then UL0 x y else -(|lam| * (y * ra 80 x)) else 0) ≤ if a = 0 then Ux t r else 0
  unfold Ux; split_ifs
  --> h✝¹ : a = 0;  h✝ : t = 0  ⊢ UL0 x y ≤ U0 r
  · refine add_le_add (sub_le_sub (by linarith [(I.s 42 3).2, (I.s 40 3).2]) (mul_le_mul_of_nonneg_left (om_anti I.p I.l) (abs_nonneg _))) (I.lo ?_)
    --> ⊢ 25 * pL x y - mh (Ot 1 x) (Ot 1 y) (sl 42 3 y x) - y * gA x y * Ot 2 y - ∑ m ∈ range 12, (mh (eL m x y) (eL m y x) (et m) + max (-eL m x y) (eL m y x) ^ 2 / 2) ≤ 25 * pv r - Ot 1 r * sv 42 3 (r ^ 2) - r * |sv 40 3 (r ^ 2)| * Ot 2 r - ∑ m ∈ range 12, (ev m r * et m + ev m r ^ 2 / 2)
    refine sub_le_sub (sub_le_sub (sub_le_sub (by grw [I.pp.1]) (In.hi ⟨Ot0 _ _, OtM _ I.l, OtM _ I.u⟩ (I.s _ _).2)) ?_) (sum_le_sum fun m _ => add_le_add (mh_le (I.e m).1 (I.e m).2) (by linarith [sqb (I.e m)]))
    --> ⊢ r * |sv 40 3 (r ^ 2)| * Ot 2 r ≤ y * gA x y * Ot 2 y
    exact mul_le_mul (mul_le_mul I.u I.ga (abs_nonneg _) y0) (OtM _ I.u) (Ot0 _ _) (mul_nonneg y0 ((abs_nonneg _).trans I.ga))
  --> h✝¹ : a = 0;  h✝ : ¬t = 0  ⊢ -(|lam| * (y * ra 80 x)) ≤ -(|lam| * (r * ra 80 r))
  · gcongr -(_*?_); /-> ⊢ r * ra 80 r ≤ y * ra 80 x -/ exact mul_le_mul I.u (raA _ I.l) (ra0 _ _) y0
  --> h✝ : ¬a = 0  ⊢ 0 ≤ 0
  · rfl
theorem In.ab (I : In x y r) (p) : BL p x y ≤ Bt p r ∧ AL p x y ≤ Bt p r+r^2*Ax p r := by
  unfold BL AL Bt Bx Ax; /-> ⊢ ((ra p y / 2 + if p = 0 then sl 42 3 x y / 2 + sl 40 3 x y else 0) ≤ ra p r / 2 + if p = 0 then sv 42 3 (r ^ 2) / 2 + sv 40 3 (r ^ 2) else 0) ∧ (ra p y / 2 + if p = 0 then sl 42 3 x y / 2 + gL x y else 0) ≤ (ra p r / 2 + if p = 0 then sv 42 3 (r ^ 2) / 2 + sv 40 3 (r ^ 2) else 0) + r ^ 2 * if p = 0 then -6 * sv 40 2 (r ^ 2) else 0 -/ constructor <;> split_ifs <;> linarith [raA p I.u, (I.s 42 3).1, (I.s 40 3).1, I.gl]
theorem In.cc (I : In x y r) (p) : CL p x y ≤ r*Cx p r ∧ r*Cx p r ≤ CH p x y := by
  unfold CL CH Cx; split_ifs
  --> h✝ : p = 0
  --> ⊢ ml x y (12 * ml (x ^ 2) (y ^ 2) (sl 40 1 x y) - 3 * sl 42 2 y x - 15 * sl 40 2 y x) ≤ r * (12 * (r ^ 2 * sv 40 1 (r ^ 2)) - 3 * sv 42 2 (r ^ 2) - 15 * sv 40 2 (r ^ 2)) ∧ r * (12 * (r ^ 2 * sv 40 1 (r ^ 2)) - 3 * sv 42 2 (r ^ 2) - 15 * sv 40 2 (r ^ 2)) ≤ mh x y (12 * mh (x ^ 2) (y ^ 2) (sl 40 1 y x) - 3 * sl 42 2 x y - 15 * sl 40 2 x y)
  · exact ⟨I.lo (by linarith [I.sq.lo (I.s 40 1).1, (I.s 42 2).2, (I.s 40 2).2]), I.hi (by linarith [I.sq.hi (I.s 40 1).2, (I.s 42 2).1, (I.s 40 2).1])⟩
  --> h✝ : ¬p = 0  ⊢ 0 ≤ r * 0 ∧ r * 0 ≤ 0
  · simp
theorem co_tail (F : Fn.Facts) (h : Ons.Facts) (c : Co.Facts) {t a} (l : t < 2) (m : a < 5) (b : 8 ≤ r) (p) :
    Ax p r = 0 ∧ Cx p r = 0 ∧ 0 ≤ Bt p r ∧ r*0.0001 ≤ Ut t a r := by
  obtain ⟨z1, z2⟩ := svZ F (s := r^2) (by nlinarith)
  --> z1 : ∀ (d : ℕ), d ≠ 0 → sv 40 d (r ^ 2) = 0;  z2 : ∀ (d : ℕ), d ≠ 0 → sv 42 d (r ^ 2) = 0
  refine ⟨by simp [Ax, z1], by simp [Cx, z1, z2], by simp [Bt, Bx, z1, z2]; linarith [ra0 p r], ?_⟩
  --> ⊢ r * 1e-4 ≤ Ut t a r
  have u : Ux t r = 0 := by simp [Ux, U0, z1, z2, raZ c.1 b, om, xa_out (r := r) (by linarith), pv, sum_range_succ, evZ F b]
  obtain ⟨s, q⟩ := c.2.1 t l a m
  --> s : ra (20 + (5 * t + a)) 8 ≤ 0;  q : nZ a ≤ (1 - eta t) * Qs t (5 * t + a) 8 8
  have := mul_le_mul_of_nonneg_left (Qs_m h l (by omega) (by simp) b (s.trans (ra0 _ _))) (sub_nonneg.2 (h.1 t l).2.2)
  --> this : (1 - eta t) * Qs t (5 * t + a) 8 8 ≤ (1 - eta t) * Qs t (5 * t + a) r r
  rw [Ut, u, ite_self, Ub, raZ s b]; /-> ⊢ r * 1e-4 ≤ (1 - eta t) * Qs t (5 * t + a) r r - nZ a + r * (ra (10 + (5 * t + a)) r - 0 + 1e-4) + 0 -/ nlinarith [ra0 (10+(5*t+a)) r]
end QM
end
end

-- Module Rad
section
noncomputable section
namespace QM
open Set PartialWave
def den (A B C U : ℝ → ℝ) (l : ℕ) (r y z : ℝ) : ℝ :=
  r^2*(B r + r^2*A r)*z^2 + B r*(l*(l+1)*y^2) + r^3*C r*(y*z) + r*U r*y^2
def rE (A B C U : ℝ → ℝ) (l : ℕ) (R : ℝ → ℝ) : ℝ := ∫ r in Ioi 0, den A B C U l r (R r) (deriv R r)
def dn (A B C U : ℝ → ℝ) (y : Space) (u : ℝ) (p : Fin 3 → ℝ) : ℝ :=
  A ‖y‖ * (∑ k, y k * p k)^2 + B ‖y‖ * ∑ k, p k^2 + C ‖y‖ * (u * ∑ k, y k * p k) + U ‖y‖ / ‖y‖ * u^2
set_option maxHeartbeats 1000000 in
theorem waves {A B C U : ℝ → ℝ} {f : Space → ℝ} (c : Space) (L : ℕ) (hf : Test f) (hw : ∀ r > 0, 0 ≤ B r)
    (hA : Continuous A) (hB : Continuous B) (hC : Continuous C) (hU : Continuous U) (tail : ∀ R, Test R → 0 ≤ rE A B C U L R) :
    ∑ l ∈ Finset.range L, ∑ m ∈ Finset.Icc (-l : ℤ) l, rE A B C U l (partialWave c l m f) ≤
      ∫ x, dn A B C U (x-c) (f x) (fun k => pd (unit k) f x) := by
  obtain ⟨ρ, hρ⟩ := PartialWave.far hf.2 c
  --> ρ : ℝ
  --> hρ : ∀ (r : ℝ) (ω : Space), ρ < |r| → ‖ω‖ = 1 → f (c + r • ω) = 0 ∧ ∀ (v : Space), pd v f (c + r • ω) = 0
  have sf := hf.1
  --> sf : ContDiff ℝ (↑⊤) f
  have cf := sf.continuous
  --> cf : Continuous f
  have cpd := Sphere.continuous_pd sf
  --> cpd : Continuous fun p => pd p.1 f p.2
  have cgrad : Continuous (gradSq f) := by unfold gradSq; fun_prop
  -- The waves a, the remainder g, and their radial derivatives.
  let a (i : Harmonic.Index) := partialWave c i.1 i.2 f
  let a' (i : Harmonic.Index) (r : ℝ) := ∫ ω, solidHarmonic i.1 i.2 ω * pd ω f (c + r • ω) ∂solidAngle
  let g (r : ℝ) (ω : Space) := f (c + r • ω) - ∑ i ∈ Harmonic.below L, a i r * solidHarmonic i.1 i.2 ω
  let g' (r : ℝ) (ω : Space) := pd ω f (c + r • ω) - ∑ i ∈ Harmonic.below L, a' i r * solidHarmonic i.1 i.2 ω
  have da (i r) : HasDerivAt (a i) (a' i r) r := hasDerivAt_mean (by fun_prop) sf c r
  have sa (i) : ContDiff ℝ (⊤ : ℕ∞) (a i) := (test_partialWave hf ..).1
  have ca (i) := (sa i).continuous
  --> ca : ∀ (i : Harmonic.Index), Continuous (a i)
  have ca' (i) : Continuous (a' i) := ((sa i).continuous_deriv (by simp)).congr fun r => (da i r).deriv
  have za (i r) (hr : ρ < |r|) : a i r = 0 ∧ a' i r = 0 := by
    constructor <;> exact integral_eq_zero_of_ae (Sphere.ae_norm.mono fun ω hω => by simp [hρ r ω hr hω])
  have zg (r ω) (hr : ρ < |r|) (hω : ‖ω‖ = 1) : g r ω = 0 ∧ g' r ω = 0 := by
    simp [g, g', za _ r hr, hρ r ω hr hω]
  have cg : Continuous fun p : ℝ × Space => g p.1 p.2 := by simp only [g]; fun_prop
  have cg' : Continuous fun p : ℝ × Space => g' p.1 p.2 := by simp only [g']; fun_prop
  let density := den A B C U
  let whole (p : ℝ × Space) := p.1^2 * A p.1 * (pd p.2 f (c + p.1 • p.2))^2 * p.1^2 + p.1^2 * B p.1 * gradSq f (c + p.1 • p.2) +
    p.1^3 * C p.1 * (f (c + p.1 • p.2) * pd p.2 f (c + p.1 • p.2)) + p.1 * U p.1 * f (c + p.1 • p.2) ^ 2
  have ip {F : ℝ × Space → ℝ} (hF : Continuous F) (h : ∀ r ω, ρ < |r| → ‖ω‖ = 1 → F (r, ω) = 0) : Integrable F Sphere.polar := by
    simpa using integrable_polar (locallyIntegrable_const 1) ρ hF h
  have iwhole : Integrable whole Sphere.polar :=
    ip (by simp only [whole]; fun_prop) fun r ω hr hω => by simp [whole, gradSq, hρ r ω hr hω]
  have irest : Integrable (fun p => density L p.1 (g p.1 p.2) (g' p.1 p.2)) Sphere.polar :=
    ip (by simp only [density, den]; fun_prop) fun r ω hr hω => by simp [density, den, zg r ω hr hω]
  have iwave (i) : Integrable (fun r => density i.1 r (a i r) (a' i r)) (volume.restrict (Ioi 0)) :=
    (Continuous.integrable_of_hasCompactSupport (by simp only [density, den]; /-> i : Harmonic.Index  ⊢ Continuous fun r => r ^ 2 * (B r + r ^ 2 * A r) * a' i r ^ 2 + B r * (↑i.fst * (↑i.fst + 1) * a i r ^ 2) + r ^ 3 * C r * (a i r * a' i r) + r * U r * a i r ^ 2 -/ fun_prop)
      (compact_of_far (ρ := ρ) fun r hr => by simp [density, den, za i r hr])).restrict
  -- The remainder's energy is nonnegative along each ray.
  have rest : 0 ≤ ∫ p, density L p.1 (g p.1 p.2) (g' p.1 p.2) ∂Sphere.polar := by
    rw [integral_prod_symm _ irest]
    --> ⊢ 0 ≤ ∫ (y : Space), ∫ (x : ℝ) in Ioi 0, density L (x, y).1 (g (x, y).1 (x, y).2) (g' (x, y).1 (x, y).2) ∂solidAngle
    refine integral_nonneg_of_ae (Sphere.ae_norm.mono fun ω hω => ?_)
    --> ω : Space;  hω : ‖ω‖ = 1
    --> ⊢ 0 ω ≤ (fun y => ∫ (x : ℝ) in Ioi 0, density L (x, y).1 (g (x, y).1 (x, y).2) (g' (x, y).1 (x, y).2)) ω
    have d (r : ℝ) : deriv (g · ω) r = g' r ω :=
      ((hasDerivAt_ray sf c ω r).fun_sub (.fun_sum fun i _ => (da i r).mul_const _)).deriv
    have := tail (g · ω) ⟨by simp only [g]; fun_prop, compact_of_far fun r hr => (zg r ω hr hω).1⟩
    --> this : 0 ≤ rE A B C U L fun x => g x ω
    simp only [rE, d] at this
    --> this : 0 ≤ ∫ (r : ℝ) in Ioi 0, den A B C U L r (g r ω) (g' r ω)
    exact this
  have shell (r : ℝ) (hr : 0 < r) : ∑ i ∈ Harmonic.below L, density i.1 r (a i r) (a' i r) +
      ∫ ω, density L r (g r ω) (g' r ω) ∂solidAngle ≤ ∫ ω, whole (r, ω) ∂solidAngle := by
    have e : ∫ ω, g r ω ^ 2 ∂solidAngle = _ - ∑ i ∈ Harmonic.below L, a i r ^ 2 :=
      solidHarmonic_basis.integral_remainder (Sphere.memLp (f := fun ω => f (c + r • ω)) (by fun_prop)) _
    --> e : ∫ (ω : Space), g r ω ^ 2 ∂solidAngle = ∫ (x : Space), f (c + r • x) ^ 2 ∂solidAngle - ∑ i ∈ Harmonic.below L, a i r ^ 2
    have e' : ∫ ω, g' r ω ^ 2 ∂solidAngle = _ - ∑ i ∈ Harmonic.below L, a' i r ^ 2 :=
      solidHarmonic_basis.integral_remainder (Sphere.memLp (f := fun ω => pd ω f (c + r • ω)) (by fun_prop)) _
    --> e' : ∫ (ω : Space), g' r ω ^ 2 ∂solidAngle = ∫ (x : Space), pd x f (c + r • x) ^ 2 ∂solidAngle - ∑ i ∈ Harmonic.below L, a' i r ^ 2
    have e2 : ∫ ω, g r ω * g' r ω ∂solidAngle = (∫ ω, f (c + r • ω) * pd ω f (c + r • ω) ∂solidAngle) - ∑ i ∈ Harmonic.below L, a i r * a' i r := by
      have h := solidHarmonic_basis.integral_remainder (Sphere.memLp (f := fun ω => f (c + r • ω) + pd ω f (c + r • ω)) (by fun_prop)) (Harmonic.below L)
      have k (i : Harmonic.Index) : ∫ ω, solidHarmonic i.1 i.2 ω * (f (c + r • ω) + pd ω f (c + r • ω)) ∂solidAngle = a i r + a' i r := by
        simp only [mul_add]; /-> ⊢ ∫ (ω : Space), solidHarmonic i.fst (↑i.snd) ω * f (c + r • ω) + solidHarmonic i.fst (↑i.snd) ω * pd ω f (c + r • ω) ∂solidAngle = a i r + a' i r -/ exact integral_add (integrable_solidAngle (by fun_prop)) (integrable_solidAngle (by fun_prop))
      simp only [k] at h
      --> h : ∫ (x : Space), (f (c + r • x) + pd x f (c + r • x) - ∑ x_1 ∈ Harmonic.below L, (a x_1 r + a' x_1 r) * solidHarmonic x_1.fst (↑x_1.snd) x) ^ 2 ∂solidAngle = ∫ (x : Space), (f (c + r • x) + pd x f (c + r • x)) ^ 2 ∂solidAngle - ∑ x ∈ Harmonic.below L, (a x r + a' x r) ^ 2
      have h : ∫ ω, (g r ω + g' r ω)^2 ∂solidAngle = _ := Eq.trans (by congr 1; ext ω; simp only [g, g', add_mul, Finset.sum_add_distrib]; ring) h
      --> h : ∫ (ω : Space), (g r ω + g' r ω) ^ 2 ∂solidAngle = …
      simp (disch := exact integrable_solidAngle (by fun_prop)) only [add_sq, mul_assoc, integral_add, integral_const_mul, Finset.sum_add_distrib, ← Finset.mul_sum] at h
      --> h : ∫ (a : Space), g r a ^ 2 ∂solidAngle + 2 * ∫ (a : Space), g r a * g' r a ∂solidAngle + ∫ (a : Space), g' r a ^ 2 ∂solidAngle = ∫ (a : Space), f (c + r • a) ^ 2 ∂solidAngle + 2 * ∫ (a : Space), f (c + r • a) * pd a f (c + r • a) ∂solidAngle + ∫ (a : Space), pd a f (c + r • a) ^ 2 ∂solidAngle - (∑ x ∈ Harmonic.below L, a x r ^ 2 + 2 * ∑ i ∈ Harmonic.below L, a i r * a' i r + ∑ x ∈ Harmonic.below L, a' x r ^ 2)
      linarith
    have d (u ω : Space) : pd u (fun y => f (c + r • y)) ω = r * pd u f (c + r • ω) := by
      simp [pd, fderiv_comp_smul (f := fun y => f (c + y)), fderiv_comp_add_left]
    have dsq (ω : Space) : gradSq (fun y => f (c + r • y)) ω = r ^ 2 * gradSq f (c + r • ω) := by
      simp only [gradSq, d, mul_pow, Finset.mul_sum]
    have gap := solidHarmonic_spectrum (f := fun y => f (c + r • y)) L (by fun_prop)
    --> gap : ↑L * (↑L + 1) * ∫ (ω : Space), f (c + r • ω) ^ 2 ∂solidAngle - ∑ l ∈ Finset.range L, ∑ m ∈ Finset.Icc (-↑l) ↑l, (↑L * (↑L + 1) - ↑l * (↑l + 1)) * (∫ (ω : Space), solidHarmonic l m ω * f (c + r • ω) ∂solidAngle) ^ 2 ≤ ∫ (ω : Space), gradSq (fun y => f (c + r • y)) ω - pd ω (fun y => f (c + r • y)) ω ^ 2 ∂solidAngle
    rw [Harmonic.sum_below] at gap
    --> gap : … - ∑ i ∈ Harmonic.below L, (↑L * (↑L + 1) - ↑i.fst * (↑i.fst + 1)) * (∫ (ω : Space), solidHarmonic i.fst (↑i.snd) ω * f (c + r • ω) ∂solidAngle) ^ 2 ≤ …
    simp (disch := exact integrable_solidAngle (by fun_prop)) only [density, den, integral_mul_const, whole, d, dsq, mul_pow,
      integral_add, integral_sub, integral_const_mul, integral_div] at gap ⊢
    --> gap : … ≤ r ^ 2 * ∫ (a : Space), gradSq f (c + r • a) ∂solidAngle - r ^ 2 * ∫ (a : Space), pd a f (c + r • a) ^ 2 ∂solidAngle
    --> ⊢ (long)
    simp only [e, e', e2, a, partialWave, sub_mul, Finset.sum_add_distrib, Finset.sum_sub_distrib,
      ← Finset.mul_sum, ← Finset.sum_div] at gap ⊢
    --> gap : … - (↑L * (↑L + 1) * ∑ i ∈ Harmonic.below L, … - ∑ x ∈ Harmonic.below L, ↑x.fst * (↑x.fst + 1) * (∫ (ω : Space), solidHarmonic x.fst (↑x.snd) ω * f (c + r • ω) ∂solidAngle) ^ 2) ≤ …
    --> ⊢ (long)
    linarith [mul_le_mul_of_nonneg_left gap (hw r hr)]
  have isum := integrable_finsetSum (Harmonic.below L) fun i _ => iwave i
  --> isum : Integrable (fun a_1 => ∑ i ∈ Harmonic.below L, density i.fst a_1 (a i a_1) (a' i a_1)) (volume.restrict (Ioi 0))
  have total := setIntegral_mono_on (isum.fun_add irest.integral_prod_left) iwhole.integral_prod_left
    measurableSet_Ioi shell
  --> total : ∫ (x : ℝ) in Ioi 0, ∑ i ∈ Harmonic.below L, density i.fst x (a i x) (a' i x) + ∫ (y : Space), density L (x, y).1 (g (x, y).1 (x, y).2) (g' (x, y).1 (x, y).2) ∂solidAngle ≤ ∫ (x : ℝ) in Ioi 0, ∫ (y : Space), whole (x, y) ∂solidAngle
  rw [integral_add isum irest.integral_prod_left, ← integral_prod _ irest, ← integral_prod _ iwhole,
    integral_finsetSum _ fun i _ => iwave i] at total
  --> total : (∑ i ∈ Harmonic.below L, ∫ (a_1 : ℝ) in Ioi 0, density i.fst a_1 (a i a_1) (a' i a_1)) + ∫ (z : ℝ × Space), density L z.1 (g z.1 z.2) (g' z.1 z.2) ∂(volume.restrict (Ioi 0)).prod solidAngle ≤ ∫ (z : ℝ × Space), whole z ∂(volume.restrict (Ioi 0)).prod solidAngle
  have energy (i : Harmonic.Index) :
      rE A B C U i.1 (partialWave c i.1 i.2 f) = ∫ r in Ioi 0, density i.1 r (a i r) (a' i r) :=
    integral_congr_ae (.of_forall fun r => congrArg (density i.1 r (a i r)) (da i r).deriv)
  rw [Harmonic.sum_below, Finset.sum_congr rfl fun i _ => energy i, ← integral_add_left_eq_self _ c,
    Sphere.integral_eq (Measurable.aestronglyMeasurable (by unfold dn; /-> ⊢ Measurable fun x => A ‖c + x - c‖ * (∑ k, (c + x - c).ofLp k * (fun k => pd (unit k) f (c + x)) k) ^ 2 + B ‖c + x - c‖ * ∑ k, (fun k => pd (unit k) f (c + x)) k ^ 2 + C ‖c + x - c‖ * (f (c + x) * ∑ k, (c + x - c).ofLp k * (fun k => pd (unit k) f (c + x)) k) + U ‖c + x - c‖ / ‖c + x - c‖ * f (c + x) ^ 2 -/ fun_prop))]
  --> ⊢ ∑ i ∈ Harmonic.below L, ∫ (r : ℝ) in Ioi 0, density i.fst r (a i r) (a' i r) ≤ ∫ (p : ℝ × Space), p.1 ^ 2 * dn A B C U (c + p.1 • p.2 - c) (f (c + p.1 • p.2)) fun k => pd (unit k) f (c + p.1 • p.2) ∂Sphere.polar
  refine ((le_add_of_nonneg_right rest).trans total).trans_eq (integral_congr_ae ?_)
  --> ⊢ whole =ᵐ[(volume.restrict (Ioi 0)).prod solidAngle] fun p => …
  filter_upwards [Measure.quasiMeasurePreserving_snd.ae Sphere.ae_norm,
    Measure.quasiMeasurePreserving_fst.ae (ae_restrict_mem measurableSet_Ioi)] with p hω (hr : 0 < p.1)
  --> p : ℝ × Space;  hω : ‖p.2‖ = 1;  hr : 0 < p.1
  --> ⊢ whole p = p.1 ^ 2 * dn A B C U (c + p.1 • p.2 - c) (f (c + p.1 • p.2)) fun k => pd (unit k) f (c + p.1 • p.2)
  have : ∑ k, (p.1 • p.2) k * pd (unit k) f (c + p.1 • p.2) = p.1 * pd p.2 f (c + p.1 • p.2) := by
    rw [← Sphere.pd_eq_sum]; /-> ⊢ pd (p.1 • p.2) f (c + p.1 • p.2) = p.1 * pd p.2 f (c + p.1 • p.2) -/ simp [pd]
  simp only [whole, dn, add_sub_cancel_left, this, norm_smul, hω, Real.norm_eq_abs, abs_of_pos hr, mul_one, gradSq]; field_simp


end QM
end
end

-- Module Eig
section
namespace QM
open Finset
theorem kyfan {V : Type} [AddCommGroup V] [Module ℝ V] (P : V → V → ℝ) (n : ℕ) :
    ∀ (D : V → Prop) (Q : V → V → ℝ) (e : ℕ → ℝ) (ε : ℝ), IsForm D Q → IsForm D P → (∀ f, D f → 0 ≤ P f f) → 0 < ε →
    (∀ k ≤ n, e k ≤ e n) → (∀ k ≤ n, IndexLE D (fun f => Q f f - e k * P f f) k) →
    ∃ φ : ℕ → V, (∀ k, D (φ k)) ∧ ∑ k ∈ range n, P (φ k) (φ k) ≤ ∑ k ∈ range n, (e n - e k) + ε ∧
      ∀ f, D f → (e n - ε) * P f f ≤ Q f f + ∑ k ∈ range n, P (φ k) f ^ 2 := by
  induction n with
  | zero =>
    --> ⊢ ∀ (D : V → Prop) (Q : V → V → ℝ) (e : ℕ → ℝ) (ε : ℝ), IsForm D Q → IsForm D P → (∀ (f : V), D f → 0 ≤ P f f) → 0 < ε → (∀ k ≤ 0, e k ≤ e 0) → (∀ k ≤ 0, …) → ∃ φ, (∀ (k : ℕ), D (φ k)) ∧ ∑ k ∈ range 0, P (φ k) (φ k) ≤ ∑ k ∈ range 0, (e 0 - e k) + ε ∧ ∀ (f : V), D f → (e 0 - ε) * P f f ≤ Q f f + ∑ k ∈ range 0, P (φ k) f ^ 2
    intro D Q e ε hQ hP pos hε he hi
    --> D : V → Prop;  Q : V → V → ℝ;  e : ℕ → ℝ;  ε : ℝ;  hQ : IsForm D Q;  hP : IsForm D P
    --> pos : ∀ (f : V), D f → 0 ≤ P f f;  hε : 0 < ε;  he : ∀ k ≤ 0, e k ≤ e 0
    --> hi : ∀ k ≤ 0, IndexLE D (fun f => Q f f - e k * P f f) k
    refine ⟨0, fun _ => hQ.zero, by simpa using hε.le, fun f hf => ?_⟩
    --> f : V;  hf : D f  ⊢ (e 0 - ε) * P f f ≤ Q f f + ∑ k ∈ range 0, P (0 k) f ^ 2
    have := indexLE_zero.1 (hi 0 le_rfl) f hf
    --> this : 0 ≤ Q f f - e 0 * P f f
    simp; /-> ⊢ (e 0 - ε) * P f f ≤ Q f f -/ nlinarith [pos f hf]
  | succ n ih =>
    --> ih : ∀ (D : V → Prop) (Q : V → V → ℝ) (e : ℕ → ℝ) (ε : ℝ), IsForm D Q → IsForm D P → (∀ (f : V), D f → 0 ≤ P f f) → 0 < ε → (∀ k ≤ n, e k ≤ e n) → (∀ k ≤ n, IndexLE D (fun f => Q f f - e k * P f f) k) → ∃ φ, (∀ (k : ℕ), D (φ k)) ∧ ∑ k ∈ range n, P (φ k) (φ k) ≤ ∑ k ∈ range n, (e n - e k) + ε ∧ ∀ (f : V), D f → (e n - ε) * P f f ≤ Q f f + ∑ k ∈ range n, P (φ k) f ^ 2
    --> ⊢ ∀ (D : V → Prop) (Q : V → V → ℝ) (e : ℕ → ℝ) (ε : ℝ), IsForm D Q → IsForm D P → (∀ (f : V), D f → 0 ≤ P f f) → 0 < ε → (∀ k ≤ n + 1, e k ≤ e (n + 1)) → (∀ k ≤ n + 1, …) → ∃ φ, (∀ (k : ℕ), D (φ k)) ∧ ∑ k ∈ range (n + 1), P (φ k) (φ k) ≤ ∑ k ∈ range (n + 1), (e (n + 1) - e k) + ε ∧ ∀ (f : V), D f → (e (n + 1) - ε) * P f f ≤ Q f f + ∑ k ∈ range (n + 1), P (φ k) f ^ 2
    intro D Q e ε hQ hP pos hε he hi
    --> D : V → Prop;  Q : V → V → ℝ;  e : ℕ → ℝ;  ε : ℝ;  hQ : IsForm D Q;  hP : IsForm D P
    --> pos : ∀ (f : V), D f → 0 ≤ P f f;  hε : 0 < ε;  he : ∀ k ≤ n + 1, e k ≤ e (n + 1)
    --> hi : ∀ k ≤ n + 1, IndexLE D (fun f => Q f f - e k * P f f) k
    have z {Q} (h : IsForm D Q) (f) (hf : D f) : Q f 0 = 0 := by
      have := h.linear f hf 1 0 0 h.zero h.zero; /-> this : Q f (1 • 0 + 0) = 1 * Q f 0 + Q f 0 -/ simpa using this
    have Ds (t : ℝ) (f) (hf : D f) : D (t • f) := by simpa using hQ.closed t f 0 hf hQ.zero
    have sm {Q} (h : IsForm D Q) (t : ℝ) (f g) (hf : D f) (hg : D g) : Q (t • f) g = t * Q f g := by
      rw [h.symm _ _ (Ds t f hf) hg, h.symm f g hf hg]; /-> ⊢ Q g (t • f) = t * Q g f -/ simpa [z h g hg] using h.linear g hg t f 0 hf h.zero
    have ex {Q} (h : IsForm D Q) (t : ℝ) (f g) (hf : D f) (hg : D g) : Q (t • f + g) (t • f + g) = t^2 * Q f f + 2*t*Q f g + Q g g := by
      have d := h.closed t f g hf hg
      --> d : D (t • f + g)
      rw [h.linear _ d t f g hf hg, h.symm _ f d hf, h.symm _ g d hg, h.linear _ hf t f g hf hg, h.linear _ hg t f g hf hg, h.symm g f hg hf]; /-> ⊢ t * (t * Q f f + Q f g) + (t * Q f g + Q g g) = t ^ 2 * Q f f + 2 * t * Q f g + Q g g -/ ring
    have ss {Q} (h : IsForm D Q) (t : ℝ) (f) (hf : D f) : Q (t • f) (t • f) = t^2 * Q f f := by
      simpa [z h f hf, z h 0 h.zero] using ex h t f 0 hf h.zero
    by_cases tr : ∀ f, D f → e (n+1) * P f f ≤ Q f f
    --> tr : ∀ (f : V), D f → e (n + 1) * P f f ≤ Q f f
    · refine ⟨0, fun _ => hQ.zero, ?_, fun f hf => ?_⟩
      --> ⊢ ∑ k ∈ range (n + 1), P (0 k) (0 k) ≤ ∑ k ∈ range (n + 1), (e (n + 1) - e k) + ε
      · have : 0 ≤ ∑ k ∈ range (n+1), (e (n+1) - e k) := sum_nonneg fun k hk => sub_nonneg.2 (he k (mem_range.1 hk).le)
        simp only [Pi.zero_apply, z hP 0 hP.zero, sum_const_zero]; /-> ⊢ 0 ≤ ∑ k ∈ range (n + 1), (e (n + 1) - e k) + ε -/ linarith
      --> f : V;  hf : D f  ⊢ (e (n + 1) - ε) * P f f ≤ Q f f + ∑ k ∈ range (n + 1), P (0 k) f ^ 2
      · exact le_add_of_le_of_nonneg (by nlinarith [tr f hf, pos f hf]) (by positivity)
    --> tr : ¬∀ (f : V), D f → e (n + 1) * P f f ≤ Q f f
    have e0 := he 0 (by omega)
    --> e0 : e 0 ≤ e (n + 1)
    obtain ⟨δ, d0, d1, d2⟩ : ∃ δ : ℝ, 0 < δ ∧ δ ≤ 1 ∧ (2*(e (n+1) - e 0)+2)*δ ≤ ε/2 :=
      ⟨min 1 (ε/2/(2*(e (n+1) - e 0)+2)), lt_min one_pos (div_pos (by linarith) (by linarith)), min_le_left _ _,
        (le_div_iff₀' (by linarith)).1 (min_le_right _ _)⟩
    obtain ⟨m, m0, hm, hn⟩ : ∃ m, e 0 ≤ m ∧ (∀ f, D f → m * P f f ≤ Q f f) ∧ ∃ f, D f ∧ Q f f < (m+δ^2) * P f f := by
      by_contra! c
      --> c : ∀ (m : ℝ), e 0 ≤ m → (∀ (f : V), D f → m * P f f ≤ Q f f) → ∀ (f : V), D f → (m + δ ^ 2) * P f f ≤ Q f f
      --> ⊢ False
      have (k : ℕ) : ∀ f, D f → (e 0 + k*δ^2) * P f f ≤ Q f f := by
        induction k with
        --> ⊢ ∀ (f : V), D f → (e 0 + ↑0 * δ ^ 2) * P f f ≤ Q f f
        | zero => simpa using indexLE_zero.1 (hi 0 (by omega))
        --> i : ∀ (f : V), D f → (e 0 + ↑k * δ ^ 2) * P f f ≤ Q f f
        --> ⊢ ∀ (f : V), D f → (e 0 + ↑(k + 1) * δ ^ 2) * P f f ≤ Q f f
        | succ k i => intro f hf; have := c _ (le_add_of_nonneg_right (by positivity)) i f hf; push_cast; /-> f : V;  hf : D f;  this : (e 0 + ↑k * δ ^ 2 + δ ^ 2) * P f f ≤ Q f f  ⊢ (e 0 + (↑k + 1) * δ ^ 2) * P f f ≤ Q f f -/ linarith
      obtain ⟨k, hk⟩ := exists_nat_ge ((e (n+1) - e 0)/δ^2)
      --> k : ℕ;  hk : (e (n + 1) - e 0) / δ ^ 2 ≤ ↑k
      rw [div_le_iff₀ (by positivity)] at hk
      --> hk : e (n + 1) - e 0 ≤ ↑k * δ ^ 2
      exact tr fun f hf => (mul_le_mul_of_nonneg_right (by linarith) (pos f hf)).trans (this k f hf)
    obtain ⟨p, hp, p1, p2⟩ : ∃ p, D p ∧ P p p = 1 ∧ Q p p ≤ m+δ^2 := by
      obtain ⟨f, hf, h⟩ := hn
      --> f : V;  hf : D f;  h : Q f f < (m + δ ^ 2) * P f f
      have : 0 < P f f := (pos f hf).lt_of_ne fun c => by have := hm f hf; rw [← c] at this h; /-> h : Q f f < (m + δ ^ 2) * 0;  c : 0 = P f f;  this : m * 0 ≤ Q f f  ⊢ False -/ linarith
      refine ⟨(√(P f f))⁻¹ • f, Ds _ _ hf, ?_⟩
      --> ⊢ P ((√(P f f))⁻¹ • f) ((√(P f f))⁻¹ • f) = 1 ∧ Q ((√(P f f))⁻¹ • f) ((√(P f f))⁻¹ • f) ≤ m + δ ^ 2
      rw [ss hP _ _ hf, ss hQ _ _ hf, inv_pow, Real.sq_sqrt this.le, inv_mul_le_iff₀ this]
      --> ⊢ (P f f)⁻¹ * P f f = 1 ∧ Q f f ≤ P f f * (m + δ ^ 2)
      exact ⟨by field_simp, by linarith⟩
    have cr (t : ℝ) (g) (hg : D g) (o : P p g = 0) : -(2*t*Q p g) ≤ δ*t^2 + δ*(Q g g - m*P g g) := by
      have := hm _ (hQ.closed t p _ hp (Ds δ g hg))
      --> this : m * P (t • p + δ • g) (t • p + δ • g) ≤ Q (t • p + δ • g) (t • p + δ • g)
      rw [ex hP _ _ _ hp (Ds δ g hg), ex hQ _ _ _ hp (Ds δ g hg), ss hP _ _ hg, ss hQ _ _ hg, hP.symm p _ hp (Ds δ g hg),
        hQ.symm p _ hp (Ds δ g hg), sm hP _ _ _ hg hp, sm hQ _ _ _ hg hp, hP.symm g p hg hp, hQ.symm g p hg hp, o, p1] at this
      --> this : m * (t ^ 2 * 1 + 2 * t * (δ * 0) + δ ^ 2 * P g g) ≤ t ^ 2 * Q p p + 2 * t * (δ * Q p g) + δ ^ 2 * Q g g
      apply le_of_mul_le_mul_left _ d0
      --> ⊢ δ * -(2 * t * Q p g) ≤ δ * (δ * t ^ 2 + δ * (Q g g - m * P g g))
      linarith [mul_le_mul_of_nonneg_left p2 (sq_nonneg t)]
    have sub : IsSubspace fun f => D f ∧ P p f = 0 := ⟨⟨hP.zero, z hP p hp⟩, fun t f g a b =>
      ⟨hP.closed t f g a.1 b.1, by simp [hP.linear p hp t f g a.1 b.1, a.2, b.2]⟩⟩
    have rs {Q} (h : IsForm D Q) : IsForm (fun f => D f ∧ P p f = 0) Q :=
      ⟨sub, fun f g a b => h.symm f g a.1 b.1, fun f a t g k b c => h.linear f a.1 t g k b.1 c.1⟩
    have d3 : δ ≤ ε/4 := by nlinarith
    have d4 : δ^2 ≤ δ := by nlinarith
    obtain ⟨φ, h1, h2, h3⟩ := ih _ (fun f g => (1-δ)*Q f g + δ*m*P f g) (fun k => e (k+1) - ε/2) (ε/2)
      (rs ((hQ.mul _).add (hP.mul _))) (rs hP) (fun f h => pos f h.1) (by linarith) (fun k hk => by linarith [he (k+1) (by omega)]) (by
        --> ⊢ ∀ k ≤ n, IndexLE (fun f => D f ∧ P p f = 0) (fun f => (1 - δ) * Q f f + δ * m * P f f - (e (k + 1) - ε / 2) * P f f) k
        intro k hk
        --> k : ℕ;  hk : k ≤ n
        by_cases c : e (k+1) ≤ m + 2*δ
        --> c : e (k + 1) ≤ m + 2 * δ
        · refine ⟨0, fun f hf _ => ?_⟩
          --> f : V;  hf : (fun f => D f ∧ P p f = 0) f;  x✝ : 0 f = 0
          --> ⊢ 0 ≤ (fun f => (1 - δ) * Q f f + δ * m * P f f - (e (k + 1) - ε / 2) * P f f) f
          nlinarith [mul_le_mul_of_nonneg_left (hm f hf.1) (sub_nonneg.2 d1), mul_nonneg (show 0 ≤ m - e (k+1)+ε/2 by linarith) (pos f hf.1)]
        --> c : ¬e (k + 1) ≤ m + 2 * δ
        push Not at c
        --> c : m + 2 * δ < e (k + 1)
        obtain ⟨l, hl⟩ := hi (k+1) (by omega)
        --> l : V →ₗ[ℝ] Fin (k + 1) → ℝ
        --> hl : ∀ (f : V), D f → l f = 0 → 0 ≤ (fun f => Q f f - e (k + 1) * P f f) f
        obtain ⟨j, hj⟩ : ∃ j, l p j ≠ 0 := by
          by_contra! a; have := hl p hp (funext a); simp only [p1] at this; /-> a : ∀ (j : Fin (k + 1)), l p j = 0;  this : 0 ≤ Q p p - e (k + 1) * 1  ⊢ False -/ linarith
        refine ⟨LinearMap.pi fun i => (LinearMap.proj (j.succAbove i) ∘ₗ l) - (l p (j.succAbove i) / l p j) • (LinearMap.proj j ∘ₗ l), fun g hg o => ?_⟩
        --> g : V;  hg : (fun f => D f ∧ P p f = 0) g
        --> o : (LinearMap.pi fun i => LinearMap.proj (j.succAbove i) ∘ₗ l - (l p (j.succAbove i) / l p j) • LinearMap.proj j ∘ₗ l) g = 0
        --> ⊢ 0 ≤ (fun f => (1 - δ) * Q f f + δ * m * P f f - (e (k + 1) - ε / 2) * P f f) g
        have a := hl _ (hQ.closed (-(l g j / l p j)) p g hp hg.1) (by
          --> ⊢ l (-(l g j / l p j) • p + g) = 0
          ext i; induction i using j.succAboveCases with
          --> ⊢ l (-(l g j / l p j) • p + g) j = 0 j
          | x => simp [hj]
          --> i : Fin k  ⊢ l (-(l g j / l p j) • p + g) (j.succAbove i) = 0 (j.succAbove i)
          | p i => have := congrFun o i; simp at this ⊢; /-> this : l g (j.succAbove i) - l p (j.succAbove i) / l p j * l g j = 0  ⊢ -(l g j / l p j * l p (j.succAbove i)) + l g (j.succAbove i) = 0 -/ linear_combination this)
        --> a : 0 ≤ (fun f => Q f f - e (k + 1) * P f f) (-(l g j / l p j) • p + g)
        generalize -(l g j / l p j) = t at a
        --> t : ℝ;  a : 0 ≤ (fun f => Q f f - e (k + 1) * P f f) (t • p + g)
        simp only [ex hP _ _ _ hp hg.1, ex hQ _ _ _ hp hg.1, p1, hg.2] at a ⊢
        --> a : 0 ≤ t ^ 2 * Q p p + 2 * t * Q p g + Q g g - e (k + 1) * (t ^ 2 * 1 + 2 * t * 0 + P g g)
        --> ⊢ 0 ≤ (1 - δ) * Q g g + δ * m * P g g - (e (k + 1) - ε / 2) * P g g
        have b : 0 ≤ (1+δ)*(Q g g - m*P g g) - (e (k+1)-m)*P g g := by
          linarith [cr (-t) g hg.1 hg.2, mul_nonneg (show 0 ≤ e (k+1) - Q p p - δ by linarith) (sq_nonneg t)]
        have u : 2*δ*(e (k+1)-m) ≤ ε/2 := by nlinarith only [he (k+1) (by omega), m0, d0, d2]
        have v := pos g hg.1
        --> v : 0 ≤ P g g
        apply le_of_mul_le_mul_left _ (show 0 < 1+δ by linarith)
        --> ⊢ (1 + δ) * 0 ≤ (1 + δ) * ((1 - δ) * Q g g + δ * m * P g g - (e (k + 1) - ε / 2) * P g g)
        linarith [mul_nonneg (sub_nonneg.2 d1) b, mul_le_mul_of_nonneg_right u v, (by positivity : 0 ≤ δ*ε*P g g)])
    --> φ : ℕ → V;  h1 : ∀ (k : ℕ), D (φ k) ∧ P p (φ k) = 0
    --> h2 : ∑ k ∈ range n, P (φ k) (φ k) ≤ ∑ k ∈ range n, (e (n + 1) - ε / 2 - (e (k + 1) - ε / 2)) + ε / 2
    --> h3 : ∀ (f : V), D f ∧ P p f = 0 → (e (n + 1) - ε / 2 - ε / 2) * P f f ≤ (1 - δ) * Q f f + δ * m * P f f + ∑ k ∈ range n, P (φ k) f ^ 2
    have sq := Real.sq_sqrt (show 0 ≤ e (n+1) - e 0 by linarith)
    --> sq : √(e (n + 1) - e 0) ^ 2 = e (n + 1) - e 0
    refine ⟨fun k => if k = 0 then √(e (n+1) - e 0) • p else φ (k-1), fun k => ?_, ?_, fun f hf => ?_⟩
    --> k : ℕ  ⊢ D ((fun k => if k = 0 then √(e (n + 1) - e 0) • p else φ (k - 1)) k)
    · dsimp only; split_ifs; /-> h✝ : k = 0  ⊢ D (√(e (n + 1) - e 0) • p) -/ exacts [Ds _ _ hp, (h1 _).1]
    --> ⊢ ∑ k ∈ range (n + 1), P ((fun k => if k = 0 then √(e (n + 1) - e 0) • p else φ (k - 1)) k) ((fun k => if k = 0 then √(e (n + 1) - e 0) • p else φ (k - 1)) k) ≤ …
    · simp only [sum_range_succ', Nat.add_one_ne_zero, ↓reduceIte, Nat.add_sub_cancel, ss hP _ _ hp, sq, p1, sub_sub_sub_cancel_right] at h2 ⊢
      --> h2 : ∑ k ∈ range n, P (φ k) (φ k) ≤ ∑ x ∈ range n, (e (n + 1) - e (x + 1)) + ε / 2
      --> ⊢ ∑ x ∈ range n, P (φ x) (φ x) + (e (n + 1) - e 0) * 1 ≤ ∑ k ∈ range n, (e (n + 1) - e (k + 1)) + (e (n + 1) - e 0) + ε
      linarith
    --> f : V;  hf : D f
    --> ⊢ (e (n + 1) - ε) * P f f ≤ Q f f + ∑ k ∈ range (n + 1), P ((fun k => if k = 0 then √(e (n + 1) - e 0) • p else φ (k - 1)) k) f ^ 2
    obtain ⟨t, g, hg, o, rfl⟩ : ∃ (t : ℝ) (g : V), D g ∧ P p g = 0 ∧ f = t • p + g :=
      ⟨P p f, (-P p f) • p + f, hP.closed _ _ _ hp hf, by rw [hP.linear p hp _ _ _ hp hf, p1]; ring, by simp⟩
    --> ⊢ (e (n + 1) - ε) * P (t • p + g) (t • p + g) ≤ Q (t • p + g) (t • p + g) + ∑ k ∈ range (n + 1), P … (t • p + g) ^ 2
    have a (k) : P (φ k) (t • p + g) = P (φ k) g := by
      rw [hP.linear _ (h1 k).1 _ _ _ hp hg, hP.symm _ p (h1 k).1 hp, (h1 k).2]; /-> ⊢ t * 0 + P (φ k) g = P (φ k) g -/ ring
    simp only [sum_range_succ', Nat.add_one_ne_zero, ↓reduceIte, Nat.add_sub_cancel, a, sm hP _ _ _ hp hf, mul_pow, sq,
      ex hP _ _ _ hp hg, ex hQ _ _ _ hp hg, hP.linear p hp _ _ _ hp hg, p1, o]
    --> ⊢ (e (n + 1) - ε) * (t ^ 2 * 1 + 2 * t * 0 + P g g) ≤ t ^ 2 * Q p p + 2 * t * Q p g + Q g g + (∑ x ∈ range n, P (φ x) g ^ 2 + (e (n + 1) - e 0) * (t * 1 + 0) ^ 2)
    have := hm p hp; rw [p1] at this
    --> this : m * 1 ≤ Q p p
    linarith [h3 g ⟨hg, o⟩, cr t g hg o, mul_nonneg (show 0 ≤ Q p p - e 0 + ε - δ by linarith) (sq_nonneg t)]
end QM
end

-- Module Fill
section
noncomputable section
namespace QM
open Finset
variable {A B C U : ℝ → ℝ} {R : ℝ → ℝ}
theorem tder (h : Test R) : Test (deriv R) := h.pd 1
theorem tsub : IsSubspace (Test (E := ℝ)) := ⟨Test.zero, fun t _ _ a b => (a.const_mul t).add b⟩
def bF (a b c f g : ℝ → ℝ) : ℝ := ∫ r in Set.Ioi 0, (a r * deriv f r + c r * f r) * deriv g r + (b r * f r + c r * deriv f r) * g r
theorem bF_int {a b c f g : ℝ → ℝ} (ha : Continuous a) (hb : Continuous b) (hc : Continuous c) (hf : Test f) (hg : Test g) :
    Integrable fun r => (a r * deriv f r + c r * f r) * deriv g r + (b r * f r + c r * deriv f r) * g r := by
  have := hf.continuous; have := (tder hf).continuous
  --> this✝ : Continuous f;  this : Continuous (deriv f)
  exact ((tder hg).integrable_mul (by fun_prop)).add (hg.integrable_mul (by fun_prop))
theorem bF_form {a b c : ℝ → ℝ} (ha : Continuous a) (hb : Continuous b) (hc : Continuous c) : IsForm Test (bF a b c) := by
  refine ⟨tsub, fun f g _ _ => by unfold bF; congr 1; ext; ring, fun f hf t g k hg hk => ?_⟩
  --> f : ℝ → ℝ;  hf : Test f;  t : ℝ;  g k : ℝ → ℝ;  hg : Test g;  hk : Test k
  --> ⊢ bF a b c f (t • g + k) = t * bF a b c f g + bF a b c f k
  unfold bF
  --> ⊢ ∫ (r : ℝ) in Set.Ioi 0, (a r * deriv f r + c r * f r) * deriv (t • g + k) r + (b r * f r + c r * deriv f r) * (t • g + k) r = (t * ∫ (r : ℝ) in Set.Ioi 0, (a r * deriv f r + c r * f r) * deriv g r + (b r * f r + c r * deriv f r) * g r) + ∫ (r : ℝ) in Set.Ioi 0, (a r * deriv f r + c r * f r) * deriv k r + (b r * f r + c r * deriv f r) * k r
  rw [← integral_const_mul, ← integral_add ((bF_int ha hb hc hf hg).restrict.const_mul _) (bF_int ha hb hc hf hk).restrict]
  --> ⊢ … = ∫ (a_1 : ℝ) in Set.Ioi 0, t * ((a a_1 * deriv f a_1 + c a_1 * f a_1) * deriv g a_1 + (b a_1 * f a_1 + c a_1 * deriv f a_1) * g a_1) + ((a a_1 * deriv f a_1 + c a_1 * f a_1) * deriv k a_1 + (b a_1 * f a_1 + c a_1 * deriv f a_1) * k a_1)
  congr 1; ext r
  --> r : ℝ
  --> ⊢ … = t * ((a r * deriv f r + c r * f r) * deriv g r + (b r * f r + c r * deriv f r) * g r) + ((a r * deriv f r + c r * f r) * deriv k r + (b r * f r + c r * deriv f r) * k r)
  rw [(((hg.differentiable r).hasDerivAt.const_smul t).add (hk.differentiable r).hasDerivAt).deriv]; simp; /-> ⊢ (a r * deriv f r + c r * f r) * (t * deriv g r + deriv k r) + (b r * f r + c r * deriv f r) * (t * g r + k r) = … -/ ring
structure Ric (A B C U : ℝ → ℝ) (l k : ℕ) (e : ℝ) (n : ℕ) (g F G : ℕ → ℝ) (J : ℕ → ℕ) : Prop where
  g0 : g 0 = 0
  inc : ∀ i < n, g i < g (i+1)
  jump : ∀ i < n, G i = F i ∨ ∃ j < k, J j = i
  last : 0 ≤ F n
  tail : ∀ r, g n < r → ∀ y z, 0 ≤ den A B C U l r y z - e*(r^2*y^2)
  cell : ∀ i < n, ∀ r, g i < r → r < g (i+1) → ∀ y z d, d = (F (i+1)-G i)/(g (i+1)-g i) →
    (G i+d*(r-g i))*(2*r*y^2+2*r^2*y*z) + d*r^2*y^2 ≤ den A B C U l r y z - e*(r^2*y^2)
def ek (r : ℝ) : ℝ := Real.exp (-13*‖r‖)
@[fun_prop] theorem ek_trial : Trial ek := Trial.exponential (A := fun x : ℝ => x) (by fun_prop) (by norm_num)
@[fun_prop] theorem ek_cont : Continuous ek := ek_trial.continuous
def el (R : ℝ → ℝ) := ∫ r in Set.Ioi 0, r^2*(ek r*R r)
theorem el_lin : LinearOn Test el := fun t f g hf hg => by
  --> ⊢ el (t • f + g) = t * el f + el g
  unfold el
  --> ⊢ ∫ (r : ℝ) in Set.Ioi 0, r ^ 2 * (ek r * (t • f + g) r) = (t * ∫ (r : ℝ) in Set.Ioi 0, r ^ 2 * (ek r * f r)) + ∫ (r : ℝ) in Set.Ioi 0, r ^ 2 * (ek r * g r)
  rw [← integral_const_mul, ← integral_add (Integrable.restrict (by fun_prop)) (Integrable.restrict (by fun_prop))]
  --> ⊢ … = ∫ (a : ℝ) in Set.Ioi 0, t * (a ^ 2 * (ek a * f a)) + a ^ 2 * (ek a * g a)
  congr 1; ext; simp; /-> ⊢ x✝ ^ 2 * (ek x✝ * (t * f x✝ + g x✝)) = t * (x✝ ^ 2 * (ek x✝ * f x✝)) + x✝ ^ 2 * (ek x✝ * g x✝) -/ ring
def Idx (A B C U : ℝ → ℝ) (z : ℝ) (l k : ℕ) (e : ℝ) := IndexLE Test (fun R => rE A B C U l R + z*(el R*el R) - e * ∫ r in Set.Ioi 0, r^2*(R r*R r)) k
variable (hA : Continuous A) (hB : Continuous B) (hC : Continuous C) (hU : Continuous U)
include hA hB hC hU
theorem den_int (l : ℕ) (hR : Test R) : Integrable fun r => den A B C U l r (R r) (deriv R r) := by
    convert bF_int (a := fun r => r^2*(B r+r^2*A r)) (b := fun r => B r*(l*(l+1))+r*U r) (c := fun r => r^3*C r/2) (by fun_prop) (by fun_prop) (by fun_prop) hR hR using 2
    --> x✝ : ℝ
    --> ⊢ den A B C U l x✝ (R x✝) (deriv R x✝) = (x✝ ^ 2 * (B x✝ + x✝ ^ 2 * A x✝) * deriv R x✝ + x✝ ^ 3 * C x✝ / 2 * R x✝) * deriv R x✝ + ((B x✝ * (↑l * (↑l + 1)) + x✝ * U x✝) * R x✝ + x✝ ^ 3 * C x✝ / 2 * deriv R x✝) * R x✝
    unfold den; /-> ⊢ x✝ ^ 2 * (B x✝ + x✝ ^ 2 * A x✝) * deriv R x✝ ^ 2 + B x✝ * (↑l * (↑l + 1) * R x✝ ^ 2) + x✝ ^ 3 * C x✝ * (R x✝ * deriv R x✝) + x✝ * U x✝ * R x✝ ^ 2 = … -/ ring
theorem Ric.idx {l k e n g F G J} (h : Ric A B C U l k e n g F G J) : Idx A B C U 0 l k e := by
  refine ⟨LinearMap.pi fun j => LinearMap.proj (g (J j)), fun R hR o => ?_⟩
  --> R : ℝ → ℝ;  hR : Test R;  o : (LinearMap.pi fun j => LinearMap.proj (g (J ↑j))) R = 0
  --> ⊢ 0 ≤ (fun R => rE A B C U l R + 0 * (el R * el R) - e * ∫ (r : ℝ) in Set.Ioi 0, r ^ 2 * (R r * R r)) R
  have cR := hR.continuous; have := (tder hR).continuous
  --> cR : Continuous R;  this : Continuous (deriv R)
  have i1 := den_int hA hB hC hU l hR
  --> i1 : Integrable (fun r => den A B C U l r (R r) (deriv R r)) volume
  have i2 : Integrable fun r => e*(r^2*R r^2) := by fun_prop
  have i3 := i1.sub' i2
  --> i3 : Integrable (fun a => den A B C U l a (R a) (deriv R a) - e * (a ^ 2 * R a ^ 2)) volume
  simp only [rE, ← sq, zero_mul, add_zero]
  --> ⊢ 0 ≤ (∫ (r : ℝ) in Set.Ioi 0, den A B C U l r (R r) (deriv R r)) - e * ∫ (r : ℝ) in Set.Ioi 0, r ^ 2 * R r ^ 2
  rw [← integral_const_mul, ← integral_sub i1.restrict i2.restrict]
  --> ⊢ 0 ≤ ∫ (a : ℝ) in Set.Ioi 0, den A B C U l a (R a) (deriv R a) - e * (a ^ 2 * R a ^ 2)
  have m (i) (hi : i ≤ n) : F i*(g i^2*R (g i)^2) ≤ ∫ r in 0..g i, den A B C U l r (R r) (deriv R r) - e*(r^2*R r^2) := by
    induction i with
    --> hi : 0 ≤ n
    --> ⊢ F 0 * (g 0 ^ 2 * R (g 0) ^ 2) ≤ ∫ (r : ℝ) in 0..g 0, den A B C U l r (R r) (deriv R r) - e * (r ^ 2 * R r ^ 2)
    | zero => simp [h.g0]
    | succ i ih =>
      --> ih : i ≤ n → F i * (g i ^ 2 * R (g i) ^ 2) ≤ ∫ (r : ℝ) in 0..g i, den A B C U l r (R r) (deriv R r) - e * (r ^ 2 * R r ^ 2)
      --> hi : i + 1 ≤ n  ⊢ F (i + 1) * (g (i + 1) ^ 2 * R (g (i + 1)) ^ 2) ≤ ∫ (r : ℝ) in 0..g (i + 1), …
      rw [← intervalIntegral.integral_add_adjacent_intervals (b := g i) i3.intervalIntegrable i3.intervalIntegrable]
      --> ⊢ … ≤ (∫ (x : ℝ) in 0..g i, den A B C U l x (R x) (deriv R x) - e * (x ^ 2 * R x ^ 2)) + ∫ (x : ℝ) in g i..g (i + 1), den A B C U l x (R x) (deriv R x) - e * (x ^ 2 * R x ^ 2)
      have lt := h.inc i hi
      --> lt : g i < g (i + 1)
      obtain ⟨d, hd⟩ : ∃ d, d = (F (i+1)-G i)/(g (i+1)-g i) := ⟨_, rfl⟩
      have D (r) := ((((hasDerivAt_id' r).sub_const (g i)).const_mul d).const_add (G i)).fun_mul (((hasDerivAt_id' r).fun_pow 2).fun_mul ((hR.differentiable r).hasDerivAt.fun_pow 2))
      --> D : ∀ (r : ℝ), HasDerivAt (fun i_1 => (G i + d * (i_1 - g i)) * (i_1 ^ 2 * R i_1 ^ 2)) (d * 1 * (r ^ 2 * R r ^ 2) + (G i + d * (r - g i)) * (↑2 * r ^ (2 - 1) * 1 * R r ^ 2 + r ^ 2 * (↑2 * R r ^ (2 - 1) * deriv R r))) r
      have a := intervalIntegral.sub_le_integral_of_hasDeriv_right_of_le lt.le (fun r _ => (D r).continuousAt.continuousWithinAt) (fun r _ => (D r).hasDerivWithinAt) i3.integrableOn
        (fun r hr => le_trans (by norm_num; linarith) (h.cell i hi r hr.1 hr.2 _ _ d hd))
      --> a : (G i + d * (g (i + 1) - g i)) * (g (i + 1) ^ 2 * R (g (i + 1)) ^ 2) - (G i + d * (g i - g i)) * (g i ^ 2 * R (g i) ^ 2) ≤ ∫ (y : ℝ) in g i..g (i + 1), den A B C U l y (R y) (deriv R y) - e * (y ^ 2 * R y ^ 2)
      rw [(eq_div_iff (sub_pos.2 lt).ne').1 hd] at a
      --> a : (G i + (F (i + 1) - G i)) * (g (i + 1) ^ 2 * R (g (i + 1)) ^ 2) - … ≤ …
      have b := ih (by omega)
      --> b : F i * (g i ^ 2 * R (g i) ^ 2) ≤ ∫ (r : ℝ) in 0..g i, den A B C U l r (R r) (deriv R r) - e * (r ^ 2 * R r ^ 2)
      rcases h.jump i hi with c | ⟨j, hj, c⟩
      --> c : G i = F i
      · rw [c] at a; /-> a : (F i + (F (i + 1) - F i)) * (g (i + 1) ^ 2 * R (g (i + 1)) ^ 2) - (F i + d * (g i - g i)) * (g i ^ 2 * R (g i) ^ 2) ≤ … -/ linarith
      --> j : ℕ;  hj : j < k;  c : J j = i
      · have : R (g (J j)) = 0 := congrFun o ⟨j, hj⟩
        rw [c] at this; rw [this] at a b; /-> a : … - (G i + d * (g i - g i)) * (g i ^ 2 * 0 ^ 2) ≤ …;  b : F i * (g i ^ 2 * 0 ^ 2) ≤ ∫ (r : ℝ) in 0..g i, den A B C U l r (R r) (deriv R r) - e * (r ^ 2 * R r ^ 2);  this : R (g i) = 0 -/ linarith
  rw [← intervalIntegral.integral_interval_add_Ioi (b := g n) i3.integrableOn i3.integrableOn]
  --> ⊢ 0 ≤ (∫ (x : ℝ) in 0..g n, den A B C U l x (R x) (deriv R x) - e * (x ^ 2 * R x ^ 2)) + ∫ (x : ℝ) in Set.Ioi (g n), den A B C U l x (R x) (deriv R x) - e * (x ^ 2 * R x ^ 2) ∂volume
  exact add_nonneg ((mul_nonneg h.last (by positivity)).trans (m n le_rfl)) (setIntegral_nonneg measurableSet_Ioi fun r hr => h.tail r hr _ _)

theorem radrank {z : ℝ} {l n : ℕ} {e : ℕ → ℝ} (p : 0 < e n) (h : ∀ k ≤ n, e k ≤ e n ∧ Idx A B C U z l k (e k)) :
    ∃ φ : ℕ → ℝ → ℝ, (∀ k, Test (φ k)) ∧ ∑ k ∈ range n, (∫ r in Set.Ioi 0, r^2*(φ k r*φ k r)) ≤ ∑ k ∈ range n, (e n - e k) + e n ∧
      ∀ f, Test f → 0 ≤ rE A B C U l f + z*(el f*el f) + ∑ k ∈ range n, (∫ r in Set.Ioi 0, r^2*(φ k r*f r)) ^ 2 := by
  have a (f g) : bF (fun _ => 0) (·^2) (fun _ => 0) f g = ∫ r in Set.Ioi 0, r^2*(f r*g r) := by simp [bF, mul_assoc]
  --> a : ∀ (f g : ℝ → ℝ), bF (fun x => 0) (fun x => x ^ 2) (fun x => 0) f g = ∫ (r : ℝ) in Set.Ioi 0, r ^ 2 * (f r * g r)
  have b (f) : bF (fun r => r^2*(B r+r^2*A r)) (fun r => B r*(l*(l+1))+r*U r) (fun r => r^3*C r/2) f f = rE A B C U l f := by
    unfold bF rE den; congr 1; ext; /-> ⊢ (… x✝ * deriv f x✝ + (fun r => r ^ 3 * C r / 2) x✝ * f x✝) * deriv f x✝ + (… x✝ * f x✝ + (fun r => r ^ 3 * C r / 2) x✝ * deriv f x✝) * f x✝ = x✝ ^ 2 * (B x✝ + x✝ ^ 2 * A x✝) * deriv f x✝ ^ 2 + B x✝ * (↑l * (↑l + 1) * f x✝ ^ 2) + x✝ ^ 3 * C x✝ * (f x✝ * deriv f x✝) + x✝ * U x✝ * f x✝ ^ 2 -/ ring
  have := kyfan (bF (fun _ => 0) (·^2) (fun _ => 0)) n Test (fun f g => bF (fun r => r^2*(B r+r^2*A r)) (fun r => B r*(l*(l+1))+r*U r) (fun r => r^3*C r/2) f g + z*(el f*el g)) e (e n)
    ((bF_form (by fun_prop) (by fun_prop) (by fun_prop)).add ((el_lin.isForm tsub).mul z)) (bF_form (by fun_prop) (by fun_prop) (by fun_prop))
  simp only [a, b, sub_self, zero_mul] at this
  exact this (fun f _ => integral_nonneg fun r => mul_nonneg (sq_nonneg _) (mul_self_nonneg _)) p (fun k hk => (h k hk).1) fun k hk => (h k hk).2

omit hA hB hC hU in
theorem rapidTH (h : Trial R) (l m) (c : Space) : Rapid fun x => timesHarmonic R l m (x-c) := by
  have a : Trial fun x : Space => R ‖x-c‖ := h.comp (A := fun x : Space => ‖x-c‖) ⟨by fun_prop, by simpa using (show Proper fun x : Space => x - c by fun_prop).grows⟩
  have k : Continuous (solidHarmonic l m) := by fun_prop
  obtain ⟨K, hK⟩ := (isCompact_closedBall 0 1).exists_bound_of_continuousOn k.continuousOn
  --> K : ℝ;  hK : ∀ x ∈ Metric.closedBall 0 1, ‖solidHarmonic l m x‖ ≤ K
  exact a.rapid.mul_slow (.of_bounded (k.measurable.comp (by fun_prop)) K fun x => hK _ (by simp [norm_smul, inv_mul_le_one]))

theorem fill (sA : Slow A) (sB : Slow B) (sC : Slow C) (sU : Slow U) (hw : ∀ r > 0, 0 ≤ B r) (c : Space) (L : ℕ) (n : ℕ → ℕ) (e : ℕ → ℕ → ℝ)
    (z : ℝ) (L0 : 0 < L) (nL : n L = 0) (h : ∀ l ≤ L, 0 < e l (n l) ∧ ∀ k ≤ n l, e l k ≤ e l (n l) ∧ Idx A B C U (if l = 0 then z else 0) l k (e l k))
    {u : Config 26 → ℝ} (hu : Trial u) (hp : Pauli 13 u) (hz : z = 0 ∨ Test u) :
    0 ≤ z * ∑ i, rdm₁ u i (fun x => timesHarmonic ek 0 0 (x-c)) (fun x => timesHarmonic ek 0 0 (x-c)) + (∑ i, ∫ x, dn A B C U (x i-c) (u x) fun k => pd (unitOf i k) u x) +
      2 * (∑ l ∈ range L, (2*(l:ℝ)+1) * (∑ k ∈ range (n l), (e l (n l) - e l k) + e l (n l))) * ∫ x, u x^2 := by
  wlog ht : Test u generalizing u
  --> this : ∀ {u : Config 26 → ℝ}, Trial u → Pauli 13 u → z = 0 ∨ Test u → Test u → 0 ≤ ((z * ∑ i, rdm₁ u i (fun x => timesHarmonic ek 0 0 (x - c)) fun x => timesHarmonic ek 0 0 (x - c)) + ∑ i, ∫ (x : Config 26), dn A B C U (x i - c) (u x) fun k => pd (unitOf i k) u x) + (2 * ∑ l ∈ range L, (2 * ↑l + 1) * (∑ k ∈ range (n l), (e l (n l) - e l k) + e l (n l))) * ∫ (x : Config 26), u x ^ 2
  --> ht : ¬Test u
  · obtain ⟨F, hF, p⟩ := (smoothable_pauli 13).admits hu hp
    --> F : ℕ → Config 26 → ℝ;  hF : Approximates F u;  p : ∀ (n : ℕ), Pauli 13 (F n)
    simp only [hz.resolve_right ht, zero_mul, zero_add] at this ⊢
    --> this : ∀ {u : Config 26 → ℝ}, Trial u → Pauli 13 u → True ∨ Test u → Test u → 0 ≤ (∑ i, …) + …
    --> ⊢ 0 ≤ (∑ i, …) + …
    refine ge_of_tendsto' ((tendsto_finsetSum _ fun i _ => ?_).add (hF.value.sq.integral.const_mul _)) fun m => this (hF.test m).trial (p m) (by simp) (hF.test m)
    --> i : Fin 26;  x✝ : i ∈ univ
    --> ⊢ Filter.Tendsto (fun m => ∫ (x : Config 26), dn A B C U (x i - c) (F m x) fun k => pd (unitOf i k) (F m) x) Filter.atTop (nhds (∫ (x : Config 26), …))
    have t := hF.test
    --> t : ∀ (n : ℕ), Test (F n)
    have r : Converges (fun m x => ∑ k, (x i-c) k * pd (unitOf i k) (F m) x) fun x => ∑ k, (x i-c) k * pd (unitOf i k) u x := by
      refine Converges.sum _ fun k _ => ?_
      --> k : Fin 3;  x✝ : k ∈ univ  ⊢ Converges (fun m x => …) fun x => …
      have a := hF.slope (unitOf i k)
      --> a : Converges (fun n => pd (unitOf i k) (F n)) (pd (unitOf i k) u)
      obtain ⟨me, K, j, b⟩ : Slow fun x : Config 26 => (x i-c) k := by fun_prop
      refine ⟨fun m => me.mul (a.1 m), fun p => ?_, a.3.mono fun x h => h.const_mul _⟩
      --> p : ℕ
      --> ⊢ ∃ C, ∀ (n : ℕ) (x : Config 26), (1 + ‖x‖) ^ p * |(x i - c).ofLp k * pd (unitOf i k) (F n) x| ≤ C
      obtain ⟨M, hM⟩ := a.2 (p+j)
      --> M : ℝ;  hM : ∀ (n : ℕ) (x : Config 26), (1 + ‖x‖) ^ (p + j) * |pd (unitOf i k) (F n) x| ≤ M
      refine ⟨|K| * M, fun m x => ?_⟩
      --> m : ℕ;  x : Config 26  ⊢ (1 + ‖x‖) ^ p * |(x i - c).ofLp k * pd (unitOf i k) (F m) x| ≤ |K| * M
      grw [abs_mul, b x, ← hM m x, ← le_abs_self K]; apply le_of_eq; /-> ⊢ (1 + ‖x‖) ^ p * (K * (1 + ‖x‖) ^ j * |pd (unitOf i k) (F m) x|) = K * ((1 + ‖x‖) ^ (p + j) * |pd (unitOf i k) (F m) x|) -/ ring
    have s : Converges (fun m x => ∑ k, pd (unitOf i k) (F m) x^2) fun x => ∑ k, pd (unitOf i k) u x^2 := hF.gradSqOf i
    simp (disch := fun_prop) only [dn, integral_add]
    exact (((r.sq.integral_mul (by fun_prop)).add (s.integral_mul (by fun_prop))).add ((hF.value.mul r).integral_mul (by fun_prop))).add (hF.value.sq.integral_mul (by fun_prop))
  --> ht : Test u
  have (l) (hl : l ≤ L) := radrank hA hB hC hU (h l hl).1 (h l hl).2
  --> this : ∀ l ≤ L, ∃ φ, (∀ (k : ℕ), Test (φ k)) ∧ ∑ k ∈ range (n l), ∫ (r : ℝ) in Set.Ioi 0, r ^ 2 * (φ k r * φ k r) ≤ ∑ k ∈ range (n l), (e l (n l) - e l k) + e l (n l) ∧ ∀ (f : ℝ → ℝ), Test f → 0 ≤ rE A B C U l f + (if l = 0 then z else 0) * (el f * el f) + ∑ k ∈ range (n l), (∫ (r : ℝ) in Set.Ioi 0, r ^ 2 * (φ k r * f r)) ^ 2
  choose! φ p1 p2 p3 using this
  --> φ : ℕ → ℕ → ℝ → ℝ;  p1 : ∀ l ≤ L, ∀ (k : ℕ), Test (φ l k)
  --> p2 : ∀ l ≤ L, ∑ k ∈ range (n l), ∫ (r : ℝ) in Set.Ioi 0, r ^ 2 * (φ l k r * φ l k r) ≤ ∑ k ∈ range (n l), (e l (n l) - e l k) + e l (n l)
  --> p3 : ∀ l ≤ L, ∀ (f : ℝ → ℝ), Test f → 0 ≤ rE A B C U l f + (if l = 0 then z else 0) * (el f * el f) + ∑ k ∈ range (n l), (∫ (r : ℝ) in Set.Ioi 0, r ^ 2 * (φ l k r * f r)) ^ 2
  have rk := rapidTH ek_trial 0 0 c
  --> rk : Rapid fun x => timesHarmonic ek 0 0 (x - c)
  let w (l m k) (x : Space) := timesHarmonic (φ l k) l m (x-c)
  have rw' (l) (hl : l ∈ range L) (m k) : Rapid (w l m k) := rapidTH (p1 l (mem_range.1 hl).le k).trial _ _ _
  have one (i : Fin 26) : 0 ≤ z * rdm₁ u i (fun x => timesHarmonic ek 0 0 (x-c)) (fun x => timesHarmonic ek 0 0 (x-c)) + (∫ x, dn A B C U (x i-c) (u x) fun k => pd (unitOf i k) u x) + ∑ l ∈ range L, ∑ m ∈ Icc (-l:ℤ) l, ∑ k ∈ range (n l), rdm₁ u i (w l m k) (w l m k) := by
    have a : (Slice.one i).Lifts u (fun f => ∫ x, dn A B C U (x-c) (f x) fun k => pd (unit k) f x) (∫ x, dn A B C U (x i-c) (u x) fun k => pd (unitOf i k) u x) := by
      simp only [Slice.Lifts, Slice.pd_put _ ht.differentiable]
      --> ⊢ Integrable (fun x => ∫ (x_1 : Space), dn A B C U (x_1 - c) (u ((Slice.one i).put x x_1)) fun k => pd ((Slice.one i).embed (unit k)) u ((Slice.one i).put x x_1)) (Slice.one i).rest ∧ ∫ (x : Config 26), ∫ (x_1 : Space), dn A B C U (x_1 - c) (u ((Slice.one i).put x x_1)) fun k => pd ((Slice.one i).embed (unit k)) u ((Slice.one i).put x x_1) ∂(Slice.one i).rest = ∫ (x : Config 26), …
      simpa using (Slice.one i).fubini (G := fun x => dn A B C U (x i-c) (u x) fun k => pd (unitOf i k) u x) (by unfold dn; /-> ⊢ Integrable (fun x => A ‖x i - c‖ * (∑ k, (x i - c).ofLp k * (fun k => pd (unitOf i k) u x) k) ^ 2 + B ‖x i - c‖ * ∑ k, (fun k => pd (unitOf i k) u x) k ^ 2 + C ‖x i - c‖ * (u x * ∑ k, (x i - c).ofLp k * (fun k => pd (unitOf i k) u x) k) + U ‖x i - c‖ / ‖x i - c‖ * u x ^ 2) volume -/ fun_prop)
    simp only [← Slice.one_rdm]
    --> ⊢ 0 ≤ ((z * (Slice.one i).rdm u … …) + …) + ∑ x ∈ range L, ∑ x_1 ∈ Icc (-↑x) ↑x, ∑ x_2 ∈ range (n x), (Slice.one i).rdm u (w x x_1 x_2) (w x x_1 x_2)
    refine Slice.Lifts.le .zero ((((Slice.lifts_overlaps _ ht.rapid rk.weight rk.weight).const_mul z).add a).add (.sum _ fun l hl => .sum _ fun m _ => .sum _ fun k _ => Slice.lifts_overlaps _ ht.rapid (rw' l hl m k).weight (rw' l hl m k).weight)) fun x => ?_
    --> x : Config 26  ⊢ (long)
    have hf := (Slice.one i).test ht x
    --> hf : Test fun y => u ((Slice.one i).put x y)  ⊢ (long)
    grw [← waves c L hf hw hA hB hC hU (by simpa [nL, L0.ne'] using p3 L le_rfl)]
    have := sum_nonneg (s := range L) fun l hl => sum_nonneg (s := Icc (-l:ℤ) l) fun m _ => p3 l (mem_range.1 hl).le _ (test_partialWave hf c l m)
    --> this : 0 ≤ ∑ i_1 ∈ range L, ∑ i_2 ∈ Icc (-↑i_1) ↑i_1, (rE A B C U i_1 (partialWave c i_1 i_2 fun y => u ((Slice.one i).put x y)) + (if i_1 = 0 then z else 0) * (el (partialWave c i_1 i_2 fun y => u ((Slice.one i).put x y)) * el (partialWave c i_1 i_2 fun y => u ((Slice.one i).put x y))) + ∑ k ∈ range (n i_1), (∫ (r : ℝ) in Set.Ioi 0, r ^ 2 * (φ i_1 k r * partialWave c i_1 i_2 (fun y => u ((Slice.one i).put x y)) r)) ^ 2)
    --> ⊢ (long)
    refine this.trans_eq ?_
    simp only [sum_add_distrib]
    refine congrArg₂ _ ((add_comm _ _).trans (congrArg₂ _ ?_ rfl)) (sum_congr rfl fun l hl => sum_congr rfl fun m _ => sum_congr rfl fun k _ => ?_)
    --> ⊢ ∑ x_1 ∈ range L, ∑ x_2 ∈ Icc (-↑x_1) ↑x_1, (if x_1 = 0 then z else 0) * (el (partialWave c x_1 x_2 fun y => u ((Slice.one i).put x y)) * el (partialWave c x_1 x_2 fun y => u ((Slice.one i).put x y))) = z * ((∫ (y : Space), timesHarmonic ek 0 0 (y - c) * u ((Slice.one i).put x y)) * ∫ (y : Space), timesHarmonic ek 0 0 (y - c) * u ((Slice.one i).put x y))
    · rw [integral_timesHarmonic_mul c (rk.mul_slow hf.slow).integrable, sum_eq_single 0 (by intro b _ h; simp [h]) (by simp [L0.ne'])]; /-> ⊢ ∑ x_1 ∈ Icc (-↑0) ↑0, (if 0 = 0 then z else 0) * (el (partialWave c 0 x_1 fun y => u ((Slice.one i).put x y)) * el (partialWave c 0 x_1 fun y => u ((Slice.one i).put x y))) = z * ((∫ (r : ℝ) in Set.Ioi 0, r ^ 2 * (ek r * partialWave c 0 0 (fun x_1 => u ((Slice.one i).put x x_1)) r)) * ∫ (r : ℝ) in Set.Ioi 0, r ^ 2 * (ek r * partialWave c 0 0 (fun x_1 => u ((Slice.one i).put x x_1)) r)) -/ simp [el]
    --> l : ℕ;  hl : l ∈ range L;  m : ℤ;  x✝¹ : m ∈ Icc (-↑l) ↑l;  k : ℕ;  x✝ : k ∈ range (n l)
    --> ⊢ (∫ (r : ℝ) in Set.Ioi 0, r ^ 2 * (φ l k r * partialWave c l m (fun y => u ((Slice.one i).put x y)) r)) ^ 2 = (∫ (y : Space), w l m k y * u ((Slice.one i).put x y)) * ∫ (y : Space), w l m k y * u ((Slice.one i).put x y)
    rw [← sq, integral_timesHarmonic_mul c ((rw' l hl m k).mul_slow hf.slow).integrable]
  refine (sum_nonneg (s := univ) fun i _ => one i).trans ?_
  --> ⊢ ∑ i, (((z * …) + …) + ∑ l ∈ range L, ∑ m ∈ Icc (-↑l) ↑l, ∑ k ∈ range (n l), rdm₁ u i (w l m k) (w l m k)) ≤ ((z * ∑ i, rdm₁ u i (fun x => timesHarmonic ek 0 0 (x - c)) fun x => timesHarmonic ek 0 0 (x - c)) + ∑ i, ∫ (x : Config 26), dn A B C U (x i - c) (u x) fun k => pd (unitOf i k) u x) + …
  rw [sum_add_distrib, sum_add_distrib, ← mul_sum, add_le_add_iff_left, sum_comm, mul_sum, sum_mul]
  --> ⊢ ∑ y ∈ range L, ∑ x, ∑ m ∈ Icc (-↑y) ↑y, ∑ k ∈ range (n y), rdm₁ u x (w y m k) (w y m k) ≤ ∑ i ∈ range L, 2 * ((2 * ↑i + 1) * (∑ k ∈ range (n i), (e i (n i) - e i k) + e i (n i))) * ∫ (x : Config 26), u x ^ 2
  refine sum_le_sum fun l hl => ?_
  --> l : ℕ;  hl : l ∈ range L
  --> ⊢ ∑ x, ∑ m ∈ Icc (-↑l) ↑l, ∑ k ∈ range (n l), rdm₁ u x (w l m k) (w l m k) ≤ 2 * ((2 * ↑l + 1) * (∑ k ∈ range (n l), (e l (n l) - e l k) + e l (n l))) * ∫ (x : Config 26), u x ^ 2
  rw [sum_comm]
  --> ⊢ ∑ y ∈ Icc (-↑l) ↑l, ∑ x, ∑ k ∈ range (n l), rdm₁ u x (w l y k) (w l y k) ≤ …
  have n0 : 0 ≤ ∫ x, u x^2 := by positivity
  refine (sum_le_card_nsmul _ _ (2*(∑ k ∈ range (n l), (e l (n l) - e l k) + e l (n l))*∫ x, u x^2) fun m hm => ?_).trans ?_
  --> m : ℤ;  hm : m ∈ Icc (-↑l) ↑l
  --> ⊢ ∑ x, ∑ k ∈ range (n l), rdm₁ u x (w l m k) (w l m k) ≤ 2 * … * ∫ (x : Config 26), u x ^ 2
  · grw [← p2 l (mem_range.1 hl).le]
    --> ⊢ … ≤ (2 * ∑ k ∈ range (n l), ∫ (r : ℝ) in Set.Ioi 0, r ^ 2 * (φ l k r * φ l k r)) * ∫ (x : Config 26), u x ^ 2
    rw [sum_comm, mul_sum, sum_mul]; refine sum_le_sum fun k _ => ?_
    --> k : ℕ;  x✝ : k ∈ range (n l)
    --> ⊢ ∑ x, rdm₁ u x (w l m k) (w l m k) ≤ (2 * …) * ∫ (x : Config 26), u x ^ 2
    have r : Rapid (timesHarmonic (φ l k) l m) := by simpa using rapidTH (p1 l (mem_range.1 hl).le k).trial l m 0
    have a := integral_timesHarmonic_mul_timesHarmonic hm hm (r.mul_slow r.slow).integrable
    --> a : ∫ (x : Space), timesHarmonic (φ l k) l m x * timesHarmonic (φ l k) l m x = if l = l ∧ m = m then ∫ (r : ℝ) in Set.Ioi 0, r ^ 2 * (φ l k r * φ l k r) else 0
    rw [if_pos ⟨rfl, rfl⟩, ← integral_sub_right_eq_self _ c] at a
    --> a : ∫ (x : Space), timesHarmonic (φ l k) l m (x - c) * timesHarmonic (φ l k) l m (x - c) ∂volume = …
    have b (s) := spinRdm₁_le s hp ht.rapid (rw' l hl m k)
    --> b : ∀ (s : ℕ), spinRdm₁ 13 u s (w l m k) (w l m k) ≤ (∫ (y : Space), w l m k y ^ 2) * ∫ (x : Config 26), u x ^ 2
    rw [← a, sum_by_spin 13, sum_range_succ, sum_range_one]; simp only [← sq, two_mul, add_mul]
    --> ⊢ ∑ i with spin 13 i = 0, rdm₁ u i (w l m k) (w l m k) + ∑ i with spin 13 i = 1, rdm₁ u i (w l m k) (w l m k) ≤ ((∫ (x : Space), timesHarmonic (φ l k) l m (x - c) ^ 2 ∂volume) * ∫ (x : Config 26), u x ^ 2) + (∫ (x : Space), timesHarmonic (φ l k) l m (x - c) ^ 2 ∂volume) * ∫ (x : Config 26), u x ^ 2
    exact add_le_add (b 0) (b 1)
  --> ⊢ #(Icc (-↑l) ↑l) • (2 * … * ∫ (x : Config 26), u x ^ 2) ≤ 2 * ((2 * ↑l + 1) * (∑ k ∈ range (n l), (e l (n l) - e l k) + e l (n l))) * ∫ (x : Config 26), u x ^ 2
  · rw [show #(Icc (-l:ℤ) l) = 2*l+1 by simp; omega, nsmul_eq_mul]; push_cast; /-> ⊢ (2 * ↑l + 1) * … ≤ … -/ linarith
end QM
end
end

-- Module One
def One.Facts : Prop :=
  (∀ «p» : ℕ, «p» < (10 : ℕ) → (((Numerics.«gx» «p» (0 : ℕ)) = (0 : ℝ)) ∧ (((8 : ℝ) ≤ (Numerics.«gx» «p» (Numerics.«gn» «p»))) ∧ (((Numerics.«nl» «p» (3 : ℕ)) = (0 : ℕ)) ∧ (∀ «i» : ℕ, «i» < (Numerics.«gn» «p») → (((0 : ℝ) ≤ (Numerics.«gx» «p» «i»)) ∧ (((Numerics.«gx» «p» … (the rest restates the numerics in Lean)
section
noncomputable section
namespace QM
open Finset Numerics
variable {t a κ : ℕ}
theorem den_tail (F : Fn.Facts) (O : Ons.Facts) (c : Co.Facts) (l : t < 2) (m : a < 5) {r : ℝ} (b : 8 ≤ r) (p L y z) :
    0.0001*(r^2*y^2) ≤ den (Ax p) (Bt p) (Cx p) (Ut t a) L r y z := by
  obtain ⟨A, C, B, U⟩ := co_tail F O c l m b p
  --> A : Ax p r = 0;  C : Cx p r = 0;  B : 0 ≤ Bt p r;  U : r * 1e-4 ≤ Ut t a r
  have : 0 < r := by linarith
  rw [den, A, C]; grw [← U]; /-> ⊢ 1e-4 * (r ^ 2 * y ^ 2) ≤ r ^ 2 * (Bt p r + r ^ 2 * 0) * z ^ 2 + Bt p r * (↑L * (↑L + 1) * y ^ 2) + r ^ 3 * 0 * (y * z) + r * (r * 1e-4) * y ^ 2 -/ linarith [(by positivity : 0 ≤ Bt p r*(r^2*z^2+L*(L+1)*y^2))]
theorem lerp {x y r : ℝ} (a : x ≤ r) (b : r ≤ y) (f : ℝ → ℝ) (e : ∀ t, f t = f 0+t*(f 1-f 0)) (p : 0 ≤ f x) (q : 0 ≤ f y) : 0 ≤ f r := by
  rw [e] at p q ⊢; /-> p : 0 ≤ f 0 + x * (f 1 - f 0);  q : 0 ≤ f 0 + y * (f 1 - f 0)  ⊢ 0 ≤ f 0 + r * (f 1 - f 0) -/ rcases le_total (f 1) (f 0) with h | h <;> nlinarith
theorem ric_ok (F : Fn.Facts) (O : Ons.Facts) (c : Co.Facts) (h : One.Facts) (lt : t < 2) (m : a < 5) {l k} (hl : l < 4) (hk : k < nl (5*t+a) l+1) :
    Idx (Ax (5*t+a)) (Bt (5*t+a)) (Cx (5*t+a)) (Ut t a) 0 l k (le (5*t+a) l k) := by
  have R := h.2.2.1 t lt a m l hl k hk
  --> R : ∀ i < gn (5 * t + a), 0 ≤ rchk (5 * t + a) i l (le (5 * t + a) l k) (tU i t a) (fG (5 * t + a) l k i) (fd (fo (5 * t + a) l k + (i + 1)))
  have P : 5*t+a < 10 := by omega
  simp only [tU] at R
  --> R : ∀ i < gn (5 * t + a), 0 ≤ rchk (5 * t + a) i l (le (5 * t + a) l k) (if i < gn (5 * t + a) then UL t a (gx (5 * t + a) i) (gx (5 * t + a) (i + 1)) else 0) (fG (5 * t + a) l k i) (fd (fo (5 * t + a) l k + (i + 1)))
  generalize 5*t+a = p at *
  --> p : ℕ;  hk : k < nl p l + 1
  --> R : ∀ i < gn p, 0 ≤ rchk p i l (le p l k) (if i < gn p then UL t a (gx p i) (gx p (i + 1)) else 0) (fG p l k i) (fd (fo p l k + (i + 1)))
  --> P : p < 10  ⊢ Idx (Ax p) (Bt p) (Cx p) (Ut t a) 0 l k (le p l k)
  obtain ⟨g0, g8, -, g⟩ := h.1 p P
  --> g0 : gx p 0 = 0;  g8 : 8 ≤ gx p (gn p)
  --> g : ∀ i < gn p, 0 ≤ gx p i ∧ gx p i < gx p (i + 1) ∧ 0 < tA i p ∧ 0 ≤ tB i p
  obtain ⟨-, e0, f0⟩ := (h.2.1 p P l hl).2 k hk
  --> e0 : le p l k ≤ 1e-4;  f0 : 0 ≤ fd (fo p l k + gn p)
  refine Ric.idx (n := gn p) (F := fun i => fd (fo p l k+i)) (G := fG p l k) (J := jj p l k) (Ax_c _) (Bt_c _) (Cx_c _) (Ut_c O lt m).1 ⟨g0, fun i n => (g i n).2.1, fun i _ => ?_, f0, fun r b y z => ?_, fun i n r u v y z d hd => ?_⟩
  --> i : ℕ;  x✝ : i < gn p  ⊢ fG p l k i = fd (fo p l k + i) ∨ ∃ j < k, jj p l k j = i
  · refine or_iff_not_imp_right.2 fun n => if_neg (by simpa using n)
  --> r : ℝ;  b : gx p (gn p) < r;  y z : ℝ
  --> ⊢ 0 ≤ den (Ax p) (Bt p) (Cx p) (Ut t a) l r y z - le p l k * (r ^ 2 * y ^ 2)
  · rw [sub_nonneg]; /-> ⊢ le p l k * (r ^ 2 * y ^ 2) ≤ den (Ax p) (Bt p) (Cx p) (Ut t a) l r y z -/ exact le_trans (by gcongr) (den_tail F O c lt m (g8.trans b.le) _ _ _ _)
  --> i : ℕ;  n : i < gn p;  r : ℝ;  u : gx p i < r;  v : r < gx p (i + 1);  y z d : ℝ
  --> hd : d = (fd (fo p l k + (i + 1)) - fG p l k i) / (gx p (i + 1) - gx p i)
  --> ⊢ (fG p l k i + d * (r - gx p i)) * (2 * r * y ^ 2 + 2 * r ^ 2 * y * z) + d * r ^ 2 * y ^ 2 ≤ den (Ax p) (Bt p) (Cx p) (Ut t a) l r y z - le p l k * (r ^ 2 * y ^ 2)
  obtain ⟨x0, xy, A0, B0⟩ := g i n
  --> x0 : 0 ≤ gx p i;  xy : gx p i < gx p (i + 1);  A0 : 0 < tA i p;  B0 : 0 ≤ tB i p
  have I : In _ _ r := ⟨x0, u.le, v.le⟩
  --> I : In (gx p i) (gx p (i + 1)) r
  have R := R i n; have r0 := x0.trans_lt u
  --> R : 0 ≤ rchk p i l (le p l k) (if i < gn p then UL t a (gx p i) (gx p (i + 1)) else 0) (fG p l k i) (fd (fo p l k + (i + 1)))
  --> r0 : 0 < r
  have hB : tB i p ≤ Bt p r := by rw [tB, if_pos n]; /-> ⊢ BL p (gx p i) (gx p (i + 1)) ≤ Bt p r -/ exact (I.ab p).1
  have hA : tA i p ≤ Bt p r+r^2*Ax p r := by rw [tA, if_pos n]; /-> ⊢ AL p (gx p i) (gx p (i + 1)) ≤ Bt p r + r ^ 2 * Ax p r -/ exact (I.ab p).2
  rw [rchk, ← hd, tC, tD, if_pos n, if_pos n, if_pos n] at R
  --> R : 0 ≤ ml (gx p i) (gx p (i + 1)) (tB i p * (↑l * (↑l + 1)) / gx p (i + 1) ^ 2 - le p l k - d - max (-(CL p (gx p i) (gx p (i + 1)) / 2 - max (fG p l k i) (fd (fo p l k + (i + 1))))) (CH p (gx p i) (gx p (i + 1)) / 2 - min (fG p l k i) (fd (fo p l k + (i + 1)))) ^ 2 / tA i p) + UL t a (gx p i) (gx p (i + 1)) - 2 * max (fG p l k i) (fd (fo p l k + (i + 1)))
  rw [eq_div_iff (sub_pos.2 xy).ne'] at hd
  --> hd : d * (gx p (i + 1) - gx p i) = fd (fo p l k + (i + 1)) - fG p l k i
  generalize fG p l k i = f, fd (fo p l k+(i+1)) = f' at R hd
  --> f f' : ℝ
  --> R : 0 ≤ ml (gx p i) (gx p (i + 1)) (… - max (-(CL p (gx p i) (gx p (i + 1)) / 2 - max f f')) (CH p (gx p i) (gx p (i + 1)) / 2 - min f f') ^ 2 / tA i p) + UL t a (gx p i) (gx p (i + 1)) - 2 * max f f'
  --> hd : d * (gx p (i + 1) - gx p i) = f' - f
  --> ⊢ (f + d * (r - gx p i)) * (2 * r * y ^ 2 + 2 * r ^ 2 * y * z) + d * r ^ 2 * y ^ 2 ≤ …
  have fb : min f f' ≤ f+d*(r-gx p i) ∧ f+d*(r-gx p i) ≤ max f f' := by
    rcases le_total 0 d with s | s <;> constructor <;> nlinarith only [s, u, v, hd, min_le_left f f', min_le_right f f', le_max_left f f', le_max_right f f']
  generalize f+d*(r-gx p i) = w at fb
  --> w : ℝ;  fb : min f f' ≤ w ∧ w ≤ max f f'
  --> ⊢ w * (2 * r * y ^ 2 + 2 * r ^ 2 * y * z) + d * r ^ 2 * y ^ 2 ≤ …
  have S := sqb (x := CL p (gx p i) (gx p (i+1))/2-max f f') (y := CH p (gx p i) (gx p (i+1))/2-min f f') (r := r*Cx p r/2-w) ⟨by linarith [(I.cc p).1, fb.2], by linarith [(I.cc p).2, fb.1]⟩
  --> S : (r * Cx p r / 2 - w) ^ 2 ≤ max (-(CL p (gx p i) (gx p (i + 1)) / 2 - max f f')) (CH p (gx p i) (gx p (i + 1)) / 2 - min f f') ^ 2
  have B1 := B0.trans hB
  --> B1 : 0 ≤ Bt p r
  have R : 0 ≤ r*(Bt p r*(l*(l+1))/r^2-le p l k-d-(r*Cx p r/2-w)^2/tA i p)+Ut t a r-2*w :=
    R.trans (sub_le_sub (add_le_add (I.lo (sub_le_sub (by gcongr) (div_le_div_of_nonneg_right S A0.le))) (I.ul O lt m)) (by linarith [fb.2]))
  unfold den; grw [← hA]; rw [← sub_nonneg]
  --> ⊢ 0 ≤ r ^ 2 * tA i p * z ^ 2 + Bt p r * (↑l * (↑l + 1) * y ^ 2) + r ^ 3 * Cx p r * (y * z) + r * Ut t a r * y ^ 2 - le p l k * (r ^ 2 * y ^ 2) - (… + d * r ^ 2 * y ^ 2)
  refine (add_nonneg (mul_nonneg R (by positivity : 0 ≤ r*y^2)) (by positivity : 0 ≤ r^2*(tA i p*z+(r*Cx p r/2-w)*y)^2/tA i p)).trans_eq ?_
  --> ⊢ (r * (Bt p r * (↑l * (↑l + 1)) / r ^ 2 - le p l k - d - (r * Cx p r / 2 - w) ^ 2 / tA i p) + Ut t a r - 2 * w) * (r * y ^ 2) + r ^ 2 * (tA i p * z + (r * Cx p r / 2 - w) * y) ^ 2 / tA i p = …
  field_simp; ring
theorem wchk_ok {a X Y Z F G : ℝ} (p : 0 < a) (h : 0 < wchk a X Y Z F G) (z y I : ℝ) : 0 ≤ a*z^2+X*y^2-2*Y*y*I+Z*I^2-2*z*(F*y+G*I) := by
  obtain ⟨u, v⟩ := lt_min_iff.1 h
  --> u : 0 < X - F ^ 2 / a;  v : 0 < (X - F ^ 2 / a) * (Z - G ^ 2 / a) - (Y + F * G / a) ^ 2
  refine nonneg_of_mul_nonneg_right (le_of_le_of_eq (b := (X-F^2/a)*(a*z-F*y-G*I)^2/a+((X-F^2/a)*y-(Y+F*G/a)*I)^2+((X-F^2/a)*(Z-G^2/a)-(Y+F*G/a)^2)*I^2) (by positivity) ?_) u
  --> ⊢ (X - F ^ 2 / a) * (a * z - F * y - G * I) ^ 2 / a + ((X - F ^ 2 / a) * y - (Y + F * G / a) * I) ^ 2 + ((X - F ^ 2 / a) * (Z - G ^ 2 / a) - (Y + F * G / a) ^ 2) * I ^ 2 = (X - F ^ 2 / a) * (… - 2 * z * (F * y + G * I))
  field_simp; /-> ⊢ (X * a - F ^ 2) * (a * z - F * y - G * I) ^ 2 + ((X * a - F ^ 2) * y - I * (a * Y + F * G)) ^ 2 + I ^ 2 * ((X * a - F ^ 2) * (a * Z - G ^ 2) - (a * Y + F * G) ^ 2) = a * (X * a - F ^ 2) * (a * z ^ 2 + X * y ^ 2 - y * I * Y * 2 + I ^ 2 * Z - z * 2 * (F * y + G * I)) -/ ring
def wl (κ c i : ℕ) (r : ℝ) := wv κ c i 0+ws κ c i*(r-gx 5 i)
theorem ek_p {r : ℝ} (p : 0 ≤ r) : ek r = Real.exp (-13*r) := by simp [ek, abs_of_nonneg p]
theorem wl0 (c i) : wl κ c i (gx 5 i) = wv κ c i 0 := by simp [wl]
theorem wl1 (c) {i} (h : gx 5 i < gx 5 (i+1)) : wl κ c i (gx 5 (i+1)) = wv κ c i 1 := by simp [wl, ws, (sub_pos.2 h).ne']
theorem w_cell (O : Ons.Facts) (h : One.Facts) (hκ : κ < 2) {i} (n : i < gn 5) {r} (u : gx 5 i < r) (v : r < gx 5 (i+1)) (y z J : ℝ) :
    ws κ 0 i*r^2*y^2+wl κ 0 i r*(2*r*y^2+2*r^2*y*z)+2*ws κ 1 i*r^3*y*J+2*wl κ 1 i r*(3*r^2*y*J+r^3*z*J+r^5*ek r*y^2)+ws κ 2 i*J^2+2*wl κ 2 i r*J*r^2*ek r*y ≤
    den (Ax 5) (Bt 5) (Cx 5) (Ut 1 0) 0 r y z-(ez κ)*(r^2*y^2) := by
  obtain ⟨x0, xy, A0, -⟩ := (h.1 5 (by simp)).2.2.2 i n
  --> x0 : 0 ≤ gx 5 i;  xy : gx 5 i < gx 5 (i + 1);  A0 : 0 < tA i 5
  obtain ⟨s0, W⟩ := h.2.2.2.2.1 κ hκ i n
  --> s0 : ws κ 2 i ≤ 0
  --> W : ∀ a < 2, mh (gx 5 i) (gx 5 (i + 1)) (wd κ 3 i) ≤ tU i 1 0 - 2 * wv κ 0 i a ∧ ∀ b < 2, ∀ c < 2, ∀ d < 2, 0 < wq κ i a (gx 5 (i + b)) (nk (i + c)) (pk d (gx 5 i ^ 3 * nk (i + 1)) (gx 5 (i + 1) ^ 3 * nk i))
  have I : In _ _ r := ⟨x0, u.le, v.le⟩
  --> I : In (gx 5 i) (gx 5 (i + 1)) r
  have r0 := x0.trans_lt u; have y0 := r0.trans v
  --> r0 : 0 < r;  y0 : 0 < gx 5 (i + 1)
  have hA : tA i 5 ≤ Bt 5 r+r^2*Ax 5 r := by rw [tA, if_pos n]; /-> ⊢ AL 5 (gx 5 i) (gx 5 (i + 1)) ≤ Bt 5 r + r ^ 2 * Ax 5 r -/ exact (I.ab _).2
  have hU : tU i 1 0 ≤ Ut 1 0 r := by rw [tU, if_pos n]; /-> ⊢ UL 1 0 (gx (5 * 1 + 0) i) (gx (5 * 1 + 0) (i + 1)) ≤ Ut 1 0 r -/ exact I.ul O (by simp) (by simp)
  have k1 : nk (i+1) ≤ ek r := by simp [ek_p r0.le, nk, v.le]
  have k2 : ek r ≤ nk i := by simp [ek_p r0.le, nk, u.le]
  let Q (F G H r k s : ℝ) := tA i 5*z^2+(wd κ 3 i-(ez κ)-ws κ 0 i-2*s*G)*y^2-2*(r*ws κ 1 i+3*G+H*k)*y*J+(-ws κ 2 i/gx 5 (i+1)^2)*J^2-2*z*(F*y+r*G*J)
  have q (a) (m : a < 2) : 0 ≤ Q (wv κ 0 i a) (wv κ 1 i a) (wv κ 2 i a) r (ek r) (r^3*ek r) := by
    have w (b hb c hc d hd) := wchk_ok A0 ((W a m).2 b hb c hc d hd) z y J
    --> w : ∀ b < 2, ∀ c < 2, ∀ d < 2, 0 ≤ tA i 5 * z ^ 2 + (wd κ 3 i - ez κ - ws κ 0 i - 2 * pk d (gx 5 i ^ 3 * nk (i + 1)) (gx 5 (i + 1) ^ 3 * nk i) * wv κ 1 i a) * y ^ 2 - 2 * (gx 5 (i + b) * ws κ 1 i + 3 * wv κ 1 i a + wv κ 2 i a * nk (i + c)) * y * J + -ws κ 2 i / gx 5 (i + 1) ^ 2 * J ^ 2 - 2 * z * (wv κ 0 i a * y + gx 5 (i + b) * wv κ 1 i a * J)
    have w (b hb c hc) := lerp (x := gx 5 i^3*nk (i+1)) (y := gx 5 (i+1)^3*nk i) (r := r^3*ek r) (by gcongr; exact Real.exp_nonneg _) (by gcongr; /-> b : ℕ;  hb : b < 2;  c : ℕ;  hc : c < 2  ⊢ 0 ≤ ek r -/ exact Real.exp_nonneg _)
      (Q (wv κ 0 i a) (wv κ 1 i a) (wv κ 2 i a) (gx 5 (i+b)) (nk (i+c))) (fun _ => by simp only [Q]; ring) (w b hb c hc 0 (by simp)) (w b hb c hc 1 (by simp))
    --> w : ∀ b < 2, ∀ c < 2, 0 ≤ Q (wv κ 0 i a) (wv κ 1 i a) (wv κ 2 i a) (gx 5 (i + b)) (nk (i + c)) (r ^ 3 * ek r)
    have w (b hb) := lerp k1 k2 (fun k => Q (wv κ 0 i a) (wv κ 1 i a) (wv κ 2 i a) (gx 5 (i+b)) k (r^3*ek r)) (fun _ => by simp only [Q]; ring) (w b hb 1 (by simp)) (w b hb 0 (by simp))
    --> w : ∀ b < 2, 0 ≤ Q (wv κ 0 i a) (wv κ 1 i a) (wv κ 2 i a) (gx 5 (i + b)) (ek r) (r ^ 3 * ek r)
    exact lerp u.le v.le (fun s => Q (wv κ 0 i a) (wv κ 1 i a) (wv κ 2 i a) s (ek r) (r^3*ek r)) (fun _ => by simp only [Q]; ring) (w 0 (by simp)) (w 1 (by simp))
  have q := lerp u.le v.le (fun s => Q (wl κ 0 i s) (wl κ 1 i s) (wl κ 2 i s) r (ek r) (r^3*ek r)) (fun _ => by simp only [Q, wl]; ring) (by simp only [wl0]; exact q 0 (by simp)) (by simp only [wl1 _ xy]; /-> ⊢ 0 ≤ Q (wv κ 0 i 1) (wv κ 1 i 1) (wv κ 2 i 1) r (ek r) (r ^ 3 * ek r) -/ exact q 1 (by simp))
  --> q : 0 ≤ Q (wl κ 0 i r) (wl κ 1 i r) (wl κ 2 i r) r (ek r) (r ^ 3 * ek r)
  have b (a m) := sub_nonneg.2 ((mh_le u.le v.le).trans (W a m).1)
  --> b : ∀ a < 2, 0 ≤ tU i 1 0 - 2 * wv κ 0 i a - r * wd κ 3 i
  have b := lerp u.le v.le (fun s => tU i 1 0-2*wl κ 0 i s-r*wd κ 3 i) (fun _ => by simp only [wl]; ring) (by simp only [wl0]; exact b 0 (by simp)) (by simp only [wl1 _ xy]; /-> ⊢ 0 ≤ tU i 1 0 - 2 * wv κ 0 i 1 - r * wd κ 3 i -/ exact b 1 (by simp))
  --> b : 0 ≤ tU i 1 0 - 2 * wl κ 0 i r - r * wd κ 3 i
  have c : r^2*(-ws κ 2 i/gx 5 (i+1)^2) ≤ -ws κ 2 i := by rw [← le_div_iff₀' (by positivity)]; gcongr; /-> ⊢ 0 ≤ -ws κ 2 i -/ linarith
  unfold den; grw [← hA, ← hU]; rw [show Cx 5 r = 0 by simp [Cx]]; simp only [Q] at q; push_cast
  --> q : 0 ≤ tA i 5 * z ^ 2 + (wd κ 3 i - ez κ - ws κ 0 i - 2 * (r ^ 3 * ek r) * wl κ 1 i r) * y ^ 2 - 2 * (r * ws κ 1 i + 3 * wl κ 1 i r + wl κ 2 i r * ek r) * y * J + -ws κ 2 i / gx 5 (i + 1) ^ 2 * J ^ 2 - 2 * z * (wl κ 0 i r * y + r * wl κ 1 i r * J)
  --> ⊢ … ≤ r ^ 2 * tA i 5 * z ^ 2 + Bt 5 r * (0 * (0 + 1) * y ^ 2) + r ^ 3 * 0 * (y * z) + r * tU i 1 0 * y ^ 2 - ez κ * (r ^ 2 * y ^ 2)
  linarith only [mul_nonneg q (sq_nonneg r), mul_nonneg b (by positivity : 0 ≤ r*y^2), mul_le_mul_of_nonneg_right c (sq_nonneg J)]
theorem w_ok (F : Fn.Facts) (O : Ons.Facts) (c : Co.Facts) (h : One.Facts) (hκ : κ < 2) : Idx (Ax 5) (Bt 5) (Cx 5) (Ut 1 0) zz 0 κ (ez κ) := by
  refine ⟨LinearMap.pi fun _ => LinearMap.proj (gx 5 wJ), fun R hR o => ?_⟩
  --> R : ℝ → ℝ;  hR : Test R;  o : (LinearMap.pi fun x => LinearMap.proj (gx 5 wJ)) R = 0
  --> ⊢ 0 ≤ (fun R => rE (Ax 5) (Bt 5) (Cx 5) (Ut 1 0) 0 R + zz * (el R * el R) - ez κ * ∫ (r : ℝ) in Set.Ioi 0, r ^ 2 * (R r * R r)) R
  obtain ⟨g0, g8, -, g⟩ := h.1 5 (by simp)
  --> g0 : gx 5 0 = 0;  g8 : 8 ≤ gx 5 (gn 5)
  --> g : ∀ i < gn 5, 0 ≤ gx 5 i ∧ gx 5 i < gx 5 (i + 1) ∧ 0 < tA i 5 ∧ 0 ≤ tB i 5
  have z0 := h.2.2.2.1.1
  --> z0 : 0 < zz
  obtain ⟨e1, w⟩ := h.2.2.2.1.2 κ hκ
  --> e1 : ez κ ≤ -1e-2
  --> w : 0 < wchk 1 (gx 5 (gn 5) ^ 2 * wd κ 0 (gn 5)) (-(gx 5 (gn 5) ^ 3 * wd κ 1 (gn 5))) (wd κ 2 (gn 5) + zz - 100 * zz ^ 2 * Real.exp (-184)) 0 0
  have cR := hR.continuous
  --> cR : Continuous R
  have i1 := den_int (Ax_c 5) (Bt_c 5) (Cx_c 5) (Ut_c O (t := 1) (a := 0) (by simp) (by simp)).1 0 hR
  --> i1 : Integrable (fun r => den (Ax 5) (Bt 5) (Cx 5) (Ut 1 0) 0 r (R r) (deriv R r)) volume
  have i2 : Integrable fun r => (ez κ)*(r^2*R r^2) := by fun_prop
  have i3 := i1.sub' i2
  --> i3 : Integrable (fun a => den (Ax 5) (Bt 5) (Cx 5) (Ut 1 0) 0 a (R a) (deriv R a) - ez κ * (a ^ 2 * R a ^ 2)) volume
  have i4 : Integrable fun r => r^2*(ek r*R r) := by fun_prop
  let J (r) := ∫ r in 0..r, r^2*(ek r*R r)
  have dJ (r) : HasDerivAt J (r^2*(ek r*R r)) r := ((show Continuous fun r => r^2*(ek r*R r) by fun_prop).integral_hasStrictDerivAt _ r).hasDerivAt
  simp only [rE, ← sq]
  --> ⊢ 0 ≤ (∫ (r : ℝ) in Set.Ioi 0, den (Ax 5) (Bt 5) (Cx 5) (Ut 1 0) 0 r (R r) (deriv R r)) + zz * el R ^ 2 - ez κ * ∫ (r : ℝ) in Set.Ioi 0, r ^ 2 * R r ^ 2
  rw [add_sub_right_comm, ← integral_const_mul, ← integral_sub i1.restrict i2.restrict]
  --> ⊢ 0 ≤ (∫ (a : ℝ) in Set.Ioi 0, den (Ax 5) (Bt 5) (Cx 5) (Ut 1 0) 0 a (R a) (deriv R a) - ez κ * (a ^ 2 * R a ^ 2)) + zz * el R ^ 2
  have m (i) (hi : i ≤ gn 5) : wd κ 0 i*(gx 5 i^2*R (gx 5 i)^2)+2*wd κ 1 i*(gx 5 i^3*R (gx 5 i)*J (gx 5 i))+wd κ 2 i*J (gx 5 i)^2 ≤ ∫ r in 0..gx 5 i, den (Ax 5) (Bt 5) (Cx 5) (Ut 1 0) 0 r (R r) (deriv R r) - (ez κ)*(r^2*R r^2) := by
    induction i with
    --> hi : 0 ≤ gn 5
    --> ⊢ wd κ 0 0 * (gx 5 0 ^ 2 * R (gx 5 0) ^ 2) + 2 * wd κ 1 0 * (gx 5 0 ^ 3 * R (gx 5 0) * J (gx 5 0)) + wd κ 2 0 * J (gx 5 0) ^ 2 ≤ ∫ (r : ℝ) in 0..gx 5 0, …
    | zero => simp [g0, J]
    | succ i ih =>
      --> ih : i ≤ gn 5 → wd κ 0 i * (gx 5 i ^ 2 * R (gx 5 i) ^ 2) + 2 * wd κ 1 i * (gx 5 i ^ 3 * R (gx 5 i) * J (gx 5 i)) + wd κ 2 i * J (gx 5 i) ^ 2 ≤ ∫ (r : ℝ) in 0..gx 5 i, den (Ax 5) (Bt 5) (Cx 5) (Ut 1 0) 0 r (R r) (deriv R r) - ez κ * (r ^ 2 * R r ^ 2)
      --> hi : i + 1 ≤ gn 5
      --> ⊢ wd κ 0 (i + 1) * (gx 5 (i + 1) ^ 2 * R (gx 5 (i + 1)) ^ 2) + 2 * wd κ 1 (i + 1) * (gx 5 (i + 1) ^ 3 * R (gx 5 (i + 1)) * J (gx 5 (i + 1))) + wd κ 2 (i + 1) * J (gx 5 (i + 1)) ^ 2 ≤ ∫ (r : ℝ) in 0..gx 5 (i + 1), …
      rw [← intervalIntegral.integral_add_adjacent_intervals (b := gx 5 i) i3.intervalIntegrable i3.intervalIntegrable]
      --> ⊢ … ≤ (∫ (x : ℝ) in 0..gx 5 i, den (Ax 5) (Bt 5) (Cx 5) (Ut 1 0) 0 x (R x) (deriv R x) - ez κ * (x ^ 2 * R x ^ 2)) + ∫ (x : ℝ) in gx 5 i..gx 5 (i + 1), den (Ax 5) (Bt 5) (Cx 5) (Ut 1 0) 0 x (R x) (deriv R x) - ez κ * (x ^ 2 * R x ^ 2)
      have lt := (g i hi).2.1
      --> lt : gx 5 i < gx 5 (i + 1)
      have dw (c r) : HasDerivAt (wl κ c i) (ws κ c i*1) r := (((hasDerivAt_id' r).sub_const _).const_mul _).const_add _
      have dR (r) := (hR.differentiable r).hasDerivAt
      --> dR : ∀ (r : ℝ), HasDerivAt R (deriv R r) r
      have D (r) := (((dw 0 r).fun_mul ((hasDerivAt_pow 2 r).fun_mul ((dR r).fun_pow 2))).fun_add (((dw 1 r).const_mul 2).fun_mul (((hasDerivAt_pow 3 r).fun_mul (dR r)).fun_mul (dJ r)))).fun_add ((dw 2 r).fun_mul ((dJ r).fun_pow 2))
      have a := intervalIntegral.sub_le_integral_of_hasDeriv_right_of_le lt.le (fun r _ => (D r).continuousAt.continuousWithinAt) (fun r _ => (D r).hasDerivWithinAt) i3.integrableOn
        (fun r hr => le_trans (by norm_num; linarith only) (w_cell O h hκ hi hr.1 hr.2 _ _ (J r)))
      simp only [wl0, wl1 _ lt] at a
      have b := ih (by omega)
      --> b : wd κ 0 i * (gx 5 i ^ 2 * R (gx 5 i) ^ 2) + 2 * wd κ 1 i * (gx 5 i ^ 3 * R (gx 5 i) * J (gx 5 i)) + wd κ 2 i * J (gx 5 i) ^ 2 ≤ ∫ (r : ℝ) in 0..gx 5 i, den (Ax 5) (Bt 5) (Cx 5) (Ut 1 0) 0 r (R r) (deriv R r) - ez κ * (r ^ 2 * R r ^ 2)
      have v1 (c) : wv κ c i 1 = wd κ c (i+1) := by simp [wv]
      simp only [v1] at a
      by_cases q : κ = 1 ∧ i = wJ
      --> q : κ = 1 ∧ i = wJ
      · have z : R (gx 5 i) = 0 := by rw [q.2]; /-> ⊢ R (gx 5 wJ) = 0 -/ exact congrFun o ⟨0, by omega⟩
        rw [show wv κ 2 i 0 = wd κ 2 i by simp [wv]] at a; rw [z] at a b; linarith only [a, b]
      --> q : ¬(κ = 1 ∧ i = wJ)
      · have v0 (c) : wv κ c i 0 = wd κ c i := by simp [wv, q]
        simp only [v0] at a; linarith only [a, b]
  have m := m _ le_rfl
  --> m : wd κ 0 (gn 5) * (gx 5 (gn 5) ^ 2 * R (gx 5 (gn 5)) ^ 2) + 2 * wd κ 1 (gn 5) * (gx 5 (gn 5) ^ 3 * R (gx 5 (gn 5)) * J (gx 5 (gn 5))) + wd κ 2 (gn 5) * J (gx 5 (gn 5)) ^ 2 ≤ ∫ (r : ℝ) in 0..gx 5 (gn 5), …
  generalize gx 5 (gn 5) = b at *
  --> b : ℝ;  g8 : 8 ≤ b;  w : 0 < wchk 1 (b ^ 2 * wd κ 0 (gn 5)) (-(b ^ 3 * wd κ 1 (gn 5))) … 0 0
  --> m : wd κ 0 (gn 5) * (b ^ 2 * R b ^ 2) + 2 * wd κ 1 (gn 5) * (b ^ 3 * R b * J b) + wd κ 2 (gn 5) * J b ^ 2 ≤ ∫ (r : ℝ) in 0..b, …
  rw [← intervalIntegral.integral_interval_add_Ioi (b := b) i3.integrableOn i3.integrableOn, show el R = J b+_ from (intervalIntegral.integral_interval_add_Ioi (b := b) i4.integrableOn i4.integrableOn).symm]
  --> ⊢ 0 ≤ (∫ (x : ℝ) in 0..b, den (Ax 5) (Bt 5) (Cx 5) (Ut 1 0) 0 x (R x) (deriv R x) - ez κ * (x ^ 2 * R x ^ 2)) + ∫ (x : ℝ) in Set.Ioi b, den (Ax 5) (Bt 5) (Cx 5) (Ut 1 0) 0 x (R x) (deriv R x) - ez κ * (x ^ 2 * R x ^ 2) ∂volume + zz * (J b + ∫ (x : ℝ) in Set.Ioi b, x ^ 2 * (ek x * R x) ∂volume) ^ 2
  generalize J b = j at m
  --> j : ℝ
  --> m : wd κ 0 (gn 5) * (b ^ 2 * R b ^ 2) + 2 * wd κ 1 (gn 5) * (b ^ 3 * R b * j) + wd κ 2 (gn 5) * j ^ 2 ≤ …
  --> ⊢ 0 ≤ … + zz * (j + …) ^ 2
  have T := setIntegral_mono_on ((integrableOn_exp_neg_Ioi b).const_mul (-100*(zz*j)^2*Real.exp (-184))) (i3.fun_add (i4.const_mul (2*zz*j))).integrableOn measurableSet_Ioi fun r (l : b < r) => by
    --> r : ℝ;  l : b < r
    --> ⊢ -100 * (zz * j) ^ 2 * Real.exp (-184) * Real.exp (-r) ≤ den (Ax 5) (Bt 5) (Cx 5) (Ut 1 0) 0 r (R r) (deriv R r) - ez κ * (r ^ 2 * R r ^ 2) + 2 * zz * j * (r ^ 2 * (ek r * R r))
    have r0 : 0 < r := by linarith
    have : (r*ek r)^2 ≤ Real.exp (-184)*Real.exp (-r) := by
      rw [ek_p r0.le]; refine le_trans (b := (Real.exp r*Real.exp (-13*r))^2) (by gcongr; linarith [Real.add_one_le_exp r]) ?_
      --> ⊢ (Real.exp r * Real.exp (-13 * r)) ^ 2 ≤ Real.exp (-184) * Real.exp (-r)
      simp only [sq, ← Real.exp_add, Real.exp_le_exp]; /-> ⊢ r + -13 * r + (r + -13 * r) ≤ -184 + -r -/ linarith
    linarith only [den_tail F O c (t := 1) (a := 0) (by simp) (by simp) (g8.trans l.le) 5 0 (R r) (deriv R r), mul_le_mul_of_nonneg_left this (sq_nonneg (zz*j)), sq_nonneg (r*R r+100*zz*j*r*ek r), sq_nonneg (r*R r), mul_le_mul_of_nonneg_left e1 (sq_nonneg (r*R r))]
  --> T : ∫ (x : ℝ) in Set.Ioi b, -100 * (zz * j) ^ 2 * Real.exp (-184) * Real.exp (-x) ≤ ∫ (x : ℝ) in Set.Ioi b, den (Ax 5) (Bt 5) (Cx 5) (Ut 1 0) 0 x (R x) (deriv R x) - ez κ * (x ^ 2 * R x ^ 2) + 2 * zz * j * (x ^ 2 * (ek x * R x))
  rw [integral_add i3.restrict (i4.const_mul _).restrict, integral_const_mul, integral_const_mul, integral_exp_neg_Ioi] at T
  --> T : … * Real.exp (-b) ≤ (∫ (a : ℝ) in Set.Ioi b, den (Ax 5) (Bt 5) (Cx 5) (Ut 1 0) 0 a (R a) (deriv R a) - ez κ * (a ^ 2 * R a ^ 2)) + 2 * zz * j * ∫ (a : ℝ) in Set.Ioi b, a ^ 2 * (ek a * R a)
  linarith only [m, T, wchk_ok one_pos w 0 (R b) j, mul_nonneg z0.le (sq_nonneg (∫ r in Set.Ioi b, r^2*(ek r*R r))), mul_le_mul_of_nonneg_left (Real.exp_le_one_iff.2 (show -b ≤ 0 by linarith)) (by positivity : 0 ≤ (zz*j)^2*Real.exp (-184))]
def dx (A B C U : ℝ → ℝ) (c : Space) (u : Config 26 → ℝ) (i : Fin 26) (x : Config 26) := dn A B C U (x i-c) (u x) fun k => pd (unitOf i k) u x
theorem dx_int {A B C U u} (a : Slow A) (b : Slow B) (c : Slow C) (d : Slow U) (t : Trial u) (p i) : Integrable (dx A B C U p u i) := by unfold dx dn; /-> ⊢ Integrable (fun x => A ‖x i - p‖ * (∑ k, (x i - p).ofLp k * (fun k => pd (unitOf i k) u x) k) ^ 2 + B ‖x i - p‖ * ∑ k, (fun k => pd (unitOf i k) u x) k ^ 2 + C ‖x i - p‖ * (u x * ∑ k, (x i - p).ofLp k * (fun k => pd (unitOf i k) u x) k) + U ‖x i - p‖ / ‖x i - p‖ * u x ^ 2) volume -/ fun_prop
def NN (u : Config 26 → ℝ) := ∑ i, rdm₁ u i (fun x => timesHarmonic ek 0 0 (x-nP 0)) (fun x => timesHarmonic ek 0 0 (x-nP 0))
theorem atom (F : Fn.Facts) (O : Ons.Facts) (c : Co.Facts) (h : One.Facts) (lt : t < 2) (m : a < 5) {u} (T : Trial u) (p : Pauli 13 u) (z : t = 0 ∨ Test u) :
    0 ≤ (if 5*t+a = 5 then zz else 0)*NN u+(∑ i, ∫ x, dx (Ax (5*t+a)) (Bt (5*t+a)) (Cx (5*t+a)) (Ut t a) (nP a) u i x)+TR (5*t+a)*∫ x, u x^2 := by
  have P : 5*t+a < 10 := by omega
  obtain ⟨g0, g8, n, g⟩ := h.1 _ P
  --> g0 : gx (5 * t + a) 0 = 0;  g8 : 8 ≤ gx (5 * t + a) (gn (5 * t + a));  n : nl (5 * t + a) 3 = 0
  --> g : ∀ i < gn (5 * t + a), 0 ≤ gx (5 * t + a) i ∧ gx (5 * t + a) i < gx (5 * t + a) (i + 1) ∧ 0 < tA i (5 * t + a) ∧ 0 ≤ tB i (5 * t + a)
  have z0 := h.2.2.2.1.1
  --> z0 : 0 < zz
  refine (fill (Ax_c (5*t+a)) (Bt_c (5*t+a)) (Cx_c (5*t+a)) (Ut_c O lt m).1 (Ax_s _) (Bt_s _) (Cx_s _) (Ut_c O lt m).2 (fun r r0 => ?_) (nP a) 3 (nl (5*t+a)) (lv (5*t+a)) (if 5*t+a = 5 then zz else 0) (by simp) n (fun l hl => ?_) T p (z.imp_left fun _ => if_neg (by omega))).trans_eq ?_
  --> r : ℝ;  r0 : r > 0  ⊢ 0 ≤ Bt (5 * t + a) r
  · rcases le_or_gt 8 r with b | b; /-> b : 8 ≤ r -/ exact (co_tail F O c lt m b _).2.2.1
    --> b : r < 8
    obtain ⟨i, -, n, u, v⟩ := cellx (gx _) (Nat.zero_le _) (g0.trans_le r0.le) (b.trans_le g8)
    --> T : Trial u✝;  p : Pauli 13 u✝;  z : t = 0 ∨ Test u✝;  i : ℕ;  n : i < gn (5 * t + a)
    --> u : gx (5 * t + a) i ≤ r;  v : r < gx (5 * t + a) (i + 1)
    refine (g i n).2.2.2.trans ?_; rw [tB, if_pos n]; /-> ⊢ BL (5 * t + a) (gx (5 * t + a) i) (gx (5 * t + a) (i + 1)) ≤ Bt (5 * t + a) r -/ exact (In.ab ⟨(g i n).1, u, v.le⟩ _).1
  --> l : ℕ;  hl : l ≤ 3
  --> ⊢ 0 < lv (5 * t + a) l (nl (5 * t + a) l) ∧ ∀ k ≤ nl (5 * t + a) l, lv (5 * t + a) l k ≤ lv (5 * t + a) l (nl (5 * t + a) l) ∧ Idx (Ax (5 * t + a)) (Bt (5 * t + a)) (Cx (5 * t + a)) (Ut t a) (if l = 0 then if 5 * t + a = 5 then zz else 0 else 0) l k (lv (5 * t + a) l k)
  · obtain ⟨e, f⟩ := h.2.1 _ P l (by omega)
    --> e : 0 < lv (5 * t + a) l (nl (5 * t + a) l)
    --> f : ∀ k < nl (5 * t + a) l + 1, lv (5 * t + a) l k ≤ lv (5 * t + a) l (nl (5 * t + a) l) ∧ le (5 * t + a) l k ≤ 1e-4 ∧ 0 ≤ fd (fo (5 * t + a) l k + gn (5 * t + a))
    refine ⟨e, fun k hk => ⟨(f k (by omega)).1, ?_⟩⟩
    --> k : ℕ;  hk : k ≤ nl (5 * t + a) l
    --> ⊢ Idx (Ax (5 * t + a)) (Bt (5 * t + a)) (Cx (5 * t + a)) (Ut t a) (if l = 0 then if 5 * t + a = 5 then zz else 0 else 0) l k (lv (5 * t + a) l k)
    by_cases q : 5*t+a = 5 ∧ l = 0 ∧ k < 2
    --> q : 5 * t + a = 5 ∧ l = 0 ∧ k < 2
    · obtain ⟨rfl, rfl, rfl, k2⟩ : t = 1 ∧ a = 0 ∧ l = 0 ∧ k < 2 := by omega
      --> ⊢ Idx (Ax (5 * 1 + 0)) (Bt (5 * 1 + 0)) (Cx (5 * 1 + 0)) (Ut 1 0) (if 0 = 0 then if 5 * 1 + 0 = 5 then zz else 0 else 0) 0 k (lv (5 * 1 + 0) 0 k)
      simpa only [lv, k2, Nat.mul_one, Nat.add_zero, and_self, if_true] using w_ok F O c h k2
    --> q : ¬(5 * t + a = 5 ∧ l = 0 ∧ k < 2)
    rw [lv, if_neg q]
    --> ⊢ Idx (Ax (5 * t + a)) (Bt (5 * t + a)) (Cx (5 * t + a)) (Ut t a) … l k (le (5 * t + a) l k)
    exact IndexLE.mono (ric_ok F O c h lt m (l := l) (by omega) (by omega)) fun R d => ⟨d, fun s => s.trans (by simp only [← sq]; gcongr; /-> R : ℝ → ℝ;  d : Test R;  s : 0 ≤ rE (Ax (5 * t + a)) (Bt (5 * t + a)) (Cx (5 * t + a)) (Ut t a) l R + 0 * (el R * el R) - le (5 * t + a) l k * ∫ (r : ℝ) in Set.Ioi 0, r ^ 2 * (R r * R r)  ⊢ 0 ≤ if l = 0 then if 5 * t + a = 5 then zz else 0 else 0 -/ positivity)⟩
  refine congrArg₂ _ (congrArg₂ _ ?_ rfl) rfl
  --> ⊢ ((if 5 * t + a = 5 then zz else 0) * ∑ i, rdm₁ u i (fun x => timesHarmonic ek 0 0 (x - nP a)) fun x => timesHarmonic ek 0 0 (x - nP a)) = …
  split_ifs
  --> h✝ : 5 * t + a = 5  ⊢ (zz * …) = zz * NN u
  · obtain rfl : a = 0 := by omega
    --> ⊢ (zz * ∑ i, rdm₁ u i (fun x => timesHarmonic ek 0 0 (x - nP 0)) fun x => timesHarmonic ek 0 0 (x - nP 0)) = zz * NN u
    rfl
  --> h✝ : ¬5 * t + a = 5  ⊢ (0 * …) = 0 * NN u
  · simp
theorem whole (F : Fn.Facts) (O : Ons.Facts) (c : Co.Facts) (h : One.Facts) (lt : t < 2) {u} (T : Trial u) (p : Pauli 13 u) (z : t = 0 ∨ Test u) :
    0 ≤ (if t = 0 then 0 else zz)*NN u+qq (pot 0 vn) u u-eta t*(∫ x, Vee x*u x^2)+(∑ i, ∫ x, dx (Ax (5*t)) (Bx (5*t)) (Cx (5*t)) (Ux t) (nP 0) u i x)+(KO t+∑ a ∈ range 5, TR (5*t+a))*∫ x, u x^2 := by
  have A := sum_nonneg (s := range 5) fun a m => atom F O c h lt (mem_range.1 m) T p z
  --> A : 0 ≤ ∑ i ∈ range 5, (((if 5 * t + i = 5 then zz else 0) * NN u + ∑ i_1, ∫ (x : Config 26), dx (Ax (5 * t + i)) (Bt (5 * t + i)) (Cx (5 * t + i)) (Ut t i) (nP i) u i_1 x) + TR (5 * t + i) * ∫ (x : Fin 26 → Space), u x ^ 2)
  have i1 (a) (m : a ∈ range 5) := dx_int (Ax_s (5*t+a)) (Bt_s (5*t+a)) (Cx_s (5*t+a)) (Ut_c O lt (mem_range.1 m)).2 T (nP a)
  --> i1 : ∀ a ∈ range 5, ∀ (i : Fin 26), Integrable (dx (Ax (5 * t + a)) (Bt (5 * t + a)) (Cx (5 * t + a)) (Ut t a) (nP a) u i) volume
  have i2 := dx_int (Ax_s (5*t)) (Bx_s (5*t)) (Cx_s (5*t)) (Ux_s t) T (nP 0)
  --> i2 : ∀ (i : Fin 26), Integrable (dx (Ax (5 * t)) (Bx (5 * t)) (Cx (5 * t)) (Ux t) (nP 0) u i) volume
  have i3 := bil_int (pot_w 0 vn_w) T T
  --> i3 : Integrable (bil (pot 0 vn) u u) volume
  have i4 : Integrable fun x => Vee x*u x^2 := by unfold Vee; /-> ⊢ Integrable (fun x => (∑ i, ∑ j < i, 1 / ‖x i - x j‖) * u x ^ 2) volume -/ fun_prop
  have i5 (a m) := integrable_finsetSum univ fun i _ => i1 a m i
  --> i5 : ∀ a ∈ range 5, Integrable (fun a_1 => ∑ i, dx (Ax (5 * t + a)) (Bt (5 * t + a)) (Cx (5 * t + a)) (Ut t a) (nP a) u i a_1) volume
  have i6 := integrable_finsetSum univ fun i _ => i2 i
  --> i6 : Integrable (fun a => ∑ i, dx (Ax (5 * t)) (Bx (5 * t)) (Cx (5 * t)) (Ux t) (nP 0) u i a) volume
  have i7 : Integrable fun x => KO t*u x^2 := by fun_prop
  have i8 := i3.sub' (i4.const_mul (eta t))
  --> i8 : Integrable (fun a => bil (pot 0 vn) u u a - eta t * (Vee a * u a ^ 2)) volume
  have M := integral_mono_ae (integrable_finsetSum _ i5) ((i8.fun_add i7).fun_add i6) ((ons O lt).mono fun x o => by
    --> x : Config 26
    --> o : ∑ i, ∑ a ∈ range 5, Ub t a ‖x i - nP a‖ / ‖x i - nP a‖ ≤ pot 0 vn x - eta t * Vee x + KO t
    --> ⊢ (fun a => ∑ i ∈ range 5, ∑ i_1, dx (Ax (5 * t + i)) (Bt (5 * t + i)) (Cx (5 * t + i)) (Ut t i) (nP i) u i_1 a) x ≤ (fun i => bil (pot 0 vn) u u i - eta t * (Vee i * u i ^ 2) + KO t * u i ^ 2 + ∑ i_1, dx (Ax (5 * t)) (Bx (5 * t)) (Cx (5 * t)) (Ux t) (nP 0) u i_1 i) x
    dsimp only; rw [sum_comm]
    --> ⊢ ∑ y, ∑ x_1 ∈ range 5, dx (Ax (5 * t + x_1)) (Bt (5 * t + x_1)) (Cx (5 * t + x_1)) (Ut t x_1) (nP x_1) u y x ≤ bil (pot 0 vn) u u x - eta t * (Vee x * u x ^ 2) + KO t * u x ^ 2 + ∑ i, dx (Ax (5 * t)) (Bx (5 * t)) (Cx (5 * t)) (Ux t) (nP 0) u i x
    refine (sum_le_sum (g := fun i => gradSqOf i u x/2+(∑ a ∈ range 5, Ub t a ‖x i-nP a‖/‖x i-nP a‖)*u x^2+dx (Ax (5*t)) (Bx (5*t)) (Cx (5*t)) (Ux t) (nP 0) u i x) fun i _ => ?_).trans ?_
    --> i : Fin 26;  x✝ : i ∈ univ
    --> ⊢ ∑ x_1 ∈ range 5, dx (Ax (5 * t + x_1)) (Bt (5 * t + x_1)) (Cx (5 * t + x_1)) (Ut t x_1) (nP x_1) u i x ≤ gradSqOf i u x / 2 + (∑ a ∈ range 5, Ub t a ‖x i - nP a‖ / ‖x i - nP a‖) * u x ^ 2 + …
    · have := mul_le_mul_of_nonneg_right (part O lt (x i)).1 (gs0 (u := u) i x)
      --> this : (∑ a ∈ range 5, ra (5 * t + a) ‖x i - nP a‖) * gradSqOf i u x ≤ 1 * gradSqOf i u x
      simp only [sum_range_succ, sum_range_zero, dx, dn, Ax, Bt, Bx, Cx, Ut, gradSqOf, add_zero, Nat.succ_ne_zero, ↓reduceIte, OfNat.ofNat_ne_zero] at this ⊢
      --> this : (0 + ra (5 * t) ‖x i - nP 0‖ + ra (5 * t + 1) ‖x i - nP 1‖ + ra (5 * t + 2) ‖x i - nP 2‖ + ra (5 * t + 3) ‖x i - nP 3‖ + ra (5 * t + 4) ‖x i - nP 4‖) * ∑ k, pd (unitOf i k) u x ^ 2 ≤ 1 * ∑ k, pd (unitOf i k) u x ^ 2
      --> ⊢ (long)
      linear_combination this/2
    --> ⊢ ∑ i, (gradSqOf i u x / 2 + (∑ a ∈ range 5, Ub t a ‖x i - nP a‖ / ‖x i - nP a‖) * u x ^ 2 + …) ≤ bil (pot 0 vn) u u x - eta t * (Vee x * u x ^ 2) + KO t * u x ^ 2 + ∑ i, dx (Ax (5 * t)) (Bx (5 * t)) (Cx (5 * t)) (Ux t) (nP 0) u i x
    · rw [sum_add_distrib, sum_add_distrib, ← sum_mul, ← sum_div, bil_self]; /-> ⊢ (∑ i, gradSqOf i u x) / 2 + (∑ i, ∑ a ∈ range 5, Ub t a ‖x i - nP a‖ / ‖x i - nP a‖) * u x ^ 2 + ∑ x_1, dx (Ax (5 * t)) (Bx (5 * t)) (Cx (5 * t)) (Ux t) (nP 0) u x_1 x ≤ (∑ i, gradSqOf i u x) / 2 + pot 0 vn x * u x ^ 2 - eta t * (Vee x * u x ^ 2) + KO t * u x ^ 2 + … -/ linarith only [mul_le_mul_of_nonneg_right o (sq_nonneg (u x))])
  --> M : ∫ (x : Config 26), ∑ i ∈ range 5, ∑ i_1, dx (Ax (5 * t + i)) (Bt (5 * t + i)) (Cx (5 * t + i)) (Ut t i) (nP i) u i_1 x ≤ ∫ (x : Config 26), bil (pot 0 vn) u u x - eta t * (Vee x * u x ^ 2) + KO t * u x ^ 2 + ∑ i, dx (Ax (5 * t)) (Bx (5 * t)) (Cx (5 * t)) (Ux t) (nP 0) u i x
  rw [integral_add (i8.fun_add i7) i6, integral_add i8 i7, integral_sub i3 (i4.const_mul _), integral_const_mul, integral_const_mul, integral_finsetSum _ i5, integral_finsetSum _ fun i _ => i2 i, sum_congr rfl fun a m => integral_finsetSum _ fun i _ => i1 a m i] at M
  --> M : ∑ a ∈ range 5, ∑ i, ∫ (a_1 : Config 26), dx (Ax (5 * t + a)) (Bt (5 * t + a)) (Cx (5 * t + a)) (Ut t a) (nP a) u i a_1 ∂volume ≤ (((∫ (a : Config 26), bil (pot 0 vn) u u a) - eta t * ∫ (a : Config 26), Vee a * u a ^ 2) + KO t * ∫ (a : Config 26), u a ^ 2) + ∑ i, ∫ (a : Config 26), dx (Ax (5 * t)) (Bx (5 * t)) (Cx (5 * t)) (Ux t) (nP 0) u i a
  rw [sum_add_distrib, sum_add_distrib, ← sum_mul, ← sum_mul, show ∑ a ∈ range 5, (if 5*t+a = 5 then zz else 0) = if t = 0 then 0 else zz by interval_cases t <;> simp [sum_range_succ]] at A
  --> A : 0 ≤ ((if t = 0 then 0 else zz) * NN u + ∑ x ∈ range 5, ∑ i, ∫ (x_1 : Config 26), dx (Ax (5 * t + x)) (Bt (5 * t + x)) (Cx (5 * t + x)) (Ut t x) (nP x) u i x_1) + (∑ i ∈ range 5, TR (5 * t + i)) * ∫ (x : Fin 26 → Space), u x ^ 2
  unfold qq; /-> ⊢ 0 ≤ ((((if t = 0 then 0 else zz) * NN u + ∫ (x : Config 26), bil (pot 0 vn) u u x) - …) + …) + … -/ linarith only [A, M]
end QM
end
end

-- Module Vir
section
noncomputable section
namespace QM
open Finset Filter Topology Function
open scoped RealInnerProductSpace
variable {N up : ℕ} {X : Type}
@[fun_prop] def Bd (f : X → ℝ) : Prop := ∃ C, ∀ x, |f x| ≤ C
@[fun_prop] theorem Bd.const (c : ℝ) : Bd fun _ : X => c := ⟨|c|, fun _ => le_rfl⟩
@[fun_prop] theorem Bd.add {f g : X → ℝ} : Bd f → Bd g → Bd fun x => f x+g x := fun ⟨a, p⟩ ⟨b, q⟩ => ⟨a+b, fun x => by grw [abs_add_le, p x, q x]⟩
@[fun_prop] theorem Bd.mul {f g : X → ℝ} : Bd f → Bd g → Bd fun x => f x*g x := fun ⟨a, p⟩ ⟨b, q⟩ => ⟨|a| * b, fun x => by grw [abs_mul, (p x).trans (le_abs_self a), q x]⟩
@[fun_prop] theorem Bd.sub {f g : X → ℝ} : Bd f → Bd g → Bd fun x => f x-g x := fun ⟨a, p⟩ ⟨b, q⟩ => ⟨a+b, fun x => by grw [abs_sub, p x, q x]⟩
def Ex (t f a : X → ℝ) := Bd a ∧ ∃ r, Bd r ∧ ∀ x, f x = 1 - t x*a x + t x^2*r x
theorem Ex.prod {t : X → ℝ} (b : Bd t) {ι} (s : Finset ι) {f a : ι → X → ℝ} (h : ∀ i, Ex t (f i) (a i)) : Ex t (fun x => ∏ i ∈ s, f i x) fun x => ∑ i ∈ s, a i x := by
  classical
  induction s using Finset.induction with
  --> ⊢ Ex t (fun x => ∏ i ∈ ∅, f i x) fun x => ∑ i ∈ ∅, a i x
  | empty => exact ⟨⟨0, by simp⟩, _, .const 0, by simp⟩
  | insert i s n ih =>
    --> i : ι;  n : i ∉ s;  ih : Ex t (fun x => ∏ i ∈ s, f i x) fun x => ∑ i ∈ s, a i x
    --> ⊢ Ex t (fun x => ∏ i ∈ insert i s, f i x) fun x => ∑ i ∈ insert i s, a i x
    obtain ⟨A, r, R, e⟩ := ih; obtain ⟨B, p, P, d⟩ := h i
    --> A : Bd fun x => ∑ i ∈ s, a i x;  r : X → ℝ;  R : Bd r
    --> e : ∀ (x : X), (fun x => ∏ i ∈ s, f i x) x = 1 - t x * (fun x => ∑ i ∈ s, a i x) x + t x ^ 2 * r x
    --> B : Bd (a i);  p : X → ℝ;  P : Bd p;  d : ∀ (x : X), f i x = 1 - t x * a i x + t x ^ 2 * p x
    simp only [sum_insert n, prod_insert n]
    --> ⊢ Ex t (fun x => f i x * ∏ i ∈ s, f i x) fun x => a i x + ∑ i ∈ s, a i x
    exact ⟨B.add A, _, (R.add P).add ((A.sub (b.mul R)).mul (B.sub (b.mul P))), fun x => by simp only [e, d]; /-> x : X  ⊢ (1 - t x * a i x + t x ^ 2 * p x) * (1 - t x * ∑ i ∈ s, a i x + t x ^ 2 * r x) = 1 - t x * (a i x + ∑ i ∈ s, a i x) + t x ^ 2 * (r x + p x + (∑ i ∈ s, a i x - t x * r x) * (a i x - t x * p x)) -/ ring⟩
theorem Ex.det {t : X → ℝ} (b : Bd t) {L : X → Space →L[ℝ] Space} (h : ∀ i j, Bd fun x => L x (unit j) i) :
    Ex t (fun x => (ContinuousLinearMap.id ℝ Space - t x • L x).det) fun x => ∑ k, L x (unit k) k := by
  simp only [Fin.sum_univ_three]
  --> ⊢ Ex t … fun x => ((L x) (unit 0)).ofLp 0 + ((L x) (unit 1)).ofLp 1 + ((L x) (unit 2)).ofLp 2
  have m (a b c d) := ((h a c).mul (h b d)).sub ((h a d).mul (h b c))
  --> m : ∀ (a b c d : Fin 3), Bd fun x => ((L x) (unit c)).ofLp a * ((L x) (unit d)).ofLp b - ((L x) (unit d)).ofLp a * ((L x) (unit c)).ofLp b
  refine ⟨((h 0 0).add (h 1 1)).add (h 2 2), _, (((m 0 1 0 1).add (m 0 2 0 2)).add (m 1 2 1 2)).sub (b.mul ((((h 0 0).mul (m 1 2 1 2)).sub ((h 0 1).mul (m 1 2 0 2))).add ((h 0 2).mul (m 1 2 0 1)))), fun x => ?_⟩
  --> x : X  ⊢ (long)
  simp only [ContinuousLinearMap.det]
  rw [← LinearMap.det_toMatrix (EuclideanSpace.basisFun (Fin 3) ℝ).toBasis, Matrix.det_fin_three]
  simp [LinearMap.toMatrix_apply, unit]; ring
def gv (i : Fin N) (u : Config N → ℝ) (x : Config N) : Space := .toLp 2 fun k => pd (unitOf i k) u x
theorem gv_sq (i : Fin N) (u x) : gradSqOf i u x = ‖gv i u x‖^2 := by simp [EuclideanSpace.real_norm_sq_eq, gv, gradSqOf]
theorem inner3 (a b : Space) : ⟪a, b⟫ = ∑ k, a k*b k := by simp [PiLp.inner_apply, mul_comm]
theorem gv_in (i : Fin N) (u x) (v : Space) : ⟪gv i u x, v⟫ = fderiv ℝ u x (Pi.single i v) := by
  change _ = (fderiv ℝ u x ∘L ContinuousLinearMap.single ℝ (fun _ => Space) i) v
  --> ⊢ ⟪gv i u x, v⟫ = (fderiv ℝ u x ∘SL ContinuousLinearMap.single ℝ (fun x => Space) i) v
  conv_rhs => rw [← (EuclideanSpace.basisFun (Fin 3) ℝ).sum_repr v, map_sum]
  --> ⊢ ⟪gv i u x, v⟫ = ∑ x_1, … (((EuclideanSpace.basisFun (Fin 3) ℝ).repr v).ofLp x_1 • (EuclideanSpace.basisFun (Fin 3) ℝ) x_1)
  simp only [map_smul]; /-> ⊢ ⟪gv i u x, v⟫ = ∑ x_1, … • (fderiv ℝ u x ∘SL ContinuousLinearMap.single ℝ (fun x => Space) i) ((EuclideanSpace.basisFun (Fin 3) ℝ) x_1) -/ simp [inner3, gv, pd, unitOf, unit, mul_comm]
def Low (G : Space → Space) (V D : Config N → ℝ) := ∃ M, Mild M ∧ ∀ᶠ t in 𝓝[>] (0:ℝ), ∀ᵐ x : Config N, V x+t*D x-t^2*M x ≤ V fun i => x i-t • G (x i)
variable {G : Space → Space} {L : Space → Space →L[ℝ] Space} {V D V' D' : Config N → ℝ}
theorem Low.const (c) : Low (N := N) G (fun _ => c) fun _ => 0 := ⟨_, .const 0, by simp⟩
theorem Low.add : Low G V D → Low G V' D' → Low G (fun x => V x+V' x) fun x => D x+D' x := fun ⟨_, a, b⟩ ⟨_, c, d⟩ =>
  ⟨_, a.add c, by filter_upwards [b, d] with t b d; filter_upwards [b, d] with x b d; linarith⟩
theorem Low.mono (h : Low G V D) (e : ∀ x, V' x = V x) (d : ∀ᵐ x, D' x ≤ D x) : Low G V' D' := h.imp fun _ ⟨a, b⟩ =>
  ⟨a, by filter_upwards [b, self_mem_nhdsWithin] with t b (p : 0 < t); filter_upwards [b, d] with x b d; simp only [e]; /-> t : ℝ;  b✝ : ∀ᵐ (x : Config N), V x + t * D x - t ^ 2 * x✝¹ x ≤ V fun i => x i - t • G (x i);  p : 0 < t;  x : Config N;  b : V x + t * D x - t ^ 2 * x✝¹ x ≤ V fun i => x i - t • G (x i);  d : D' x ≤ D x  ⊢ V x + t * D' x - t ^ 2 * x✝¹ x ≤ V fun i => x i - t • G (x i) -/ nlinarith⟩
theorem Low.sum {ι} (s : Finset ι) {V D : ι → Config N → ℝ} (h : ∀ i ∈ s, Low G (V i) (D i)) : Low G (fun x => ∑ i ∈ s, V i x) fun x => ∑ i ∈ s, D i x := by
  classical
  induction s using Finset.induction with
  --> h : ∀ i ∈ ∅, Low G (V i) (D i)  ⊢ Low G (fun x => ∑ i ∈ ∅, V i x) fun x => ∑ i ∈ ∅, D i x
  | empty => simpa using Low.const 0
  --> a : ι;  n : a ∉ s
  --> ih : (∀ i ∈ s, Low G (V i) (D i)) → Low G (fun x => ∑ i ∈ s, V i x) fun x => ∑ i ∈ s, D i x
  --> h : ∀ i ∈ insert a s, Low G (V i) (D i)
  --> ⊢ Low G (fun x => ∑ i ∈ insert a s, V i x) fun x => ∑ i ∈ insert a s, D i x
  | insert a s n ih => simp only [sum_insert n]; /-> ⊢ Low G (fun x => V a x + ∑ i ∈ s, V i x) fun x => D a x + ∑ i ∈ s, D i x -/ exact (h a (by simp)).add (ih fun i m => h i (by simp [m]))
theorem smallt (K : ℝ) : ∀ᶠ t in 𝓝[>] (0:ℝ), t*K < 1/2 := nhdsWithin_le_nhds (ContinuousAt.eventually_lt (f := fun t => t*K) (g := fun _ => 1/2) (by fun_prop) (by fun_prop) (by simp))
theorem Low.coul {A B : Config N → Space} (s : Energy.Separation A) (c K : ℝ) (b : ∀ x, ‖B x‖ ≤ K*‖A x‖)
    (e : ∀ (t : ℝ) x, A (fun i => x i-t • G (x i)) = A x-t • B x) : Low G (fun x => c/‖A x‖) fun x => c*(⟪A x, B x⟫/‖A x‖^3) := by
  refine ⟨_, s.mild (|c| * (3*K^2)), ?_⟩
  --> ⊢ ∀ᶠ (t : ℝ) in 𝓝[>] 0, ∀ᵐ (x : Config N), (fun x => c / ‖A x‖) x + t * (fun x => c * (⟪A x, B x⟫ / ‖A x‖ ^ 3)) x - t ^ 2 * (|c| * (3 * K ^ 2) / ‖A x‖) ≤ (fun x => c / ‖A x‖) fun i => x i - t • G (x i)
  filter_upwards [smallt K, self_mem_nhdsWithin] with t k (p : 0 < t)
  --> t : ℝ;  k : t * K < 1 / 2;  p : 0 < t
  --> ⊢ ∀ᵐ (x : Config N), c / ‖A x‖ + t * (c * (⟪A x, B x⟫ / ‖A x‖ ^ 3)) - t ^ 2 * (|c| * (3 * K ^ 2) / ‖A x‖) ≤ c / ‖A fun i => x i - t • G (x i)‖
  refine .of_forall fun x => ?_
  --> x : Config N
  have b := b x; simp only [e]; generalize A x = a, B x = z at b
  --> a z : Space;  b : ‖z‖ ≤ K * ‖a‖
  --> ⊢ c / ‖a‖ + t * (c * (⟪a, z⟫ / ‖a‖ ^ 3)) - t ^ 2 * (|c| * (3 * K ^ 2) / ‖a‖) ≤ c / ‖a - t • z‖
  by_cases h : a = 0
  --> h : a = 0
  · simp [h] at b; /-> b : z = 0 -/ simp [h, b]
  --> h : ¬a = 0
  have n0 := norm_pos_iff.2 h
  --> n0 : 0 < ‖a‖
  have h1 := norm_sub_sq_real a (t • z)
  --> h1 : ‖a - t • z‖ ^ 2 = ‖a‖ ^ 2 - 2 * ⟪a, t • z⟫ + ‖t • z‖ ^ 2
  have h2 := abs_norm_sub_norm_le a (a-t • z)
  --> h2 : |‖a‖ - ‖a - t • z‖| ≤ ‖a - (a - t • z)‖
  have h3 : ‖t • z‖ ≤ t*K*‖a‖ := by rw [norm_smul, Real.norm_of_nonneg p.le, mul_assoc]; /-> ⊢ t * ‖z‖ ≤ t * (K * ‖a‖) -/ gcongr
  have h4 := pow_le_pow_left₀ (norm_nonneg _) h3 2
  --> h4 : ‖t • z‖ ^ 2 ≤ (t * K * ‖a‖) ^ 2
  rw [sub_sub_cancel] at h2; rw [inner_smul_right] at h1
  --> h1 : ‖a - t • z‖ ^ 2 = ‖a‖ ^ 2 - 2 * (t * ⟪a, z⟫) + ‖t • z‖ ^ 2;  h2 : |‖a‖ - ‖a - t • z‖| ≤ ‖t • z‖
  have h5 := pow_le_pow_left₀ (abs_nonneg _) (h2.trans h3) 2; rw [sq_abs] at h5
  --> h5 : (‖a‖ - ‖a - t • z‖) ^ 2 ≤ (t * K * ‖a‖) ^ 2
  generalize ‖a-t • z‖ = m, ‖a‖ = n, ‖t • z‖ = w, ⟪a,z⟫ = s at *
  --> m n w s : ℝ;  b : ‖z‖ ≤ K * n;  n0 : 0 < n;  h1 : m ^ 2 = n ^ 2 - 2 * (t * s) + w ^ 2
  --> h2 : |n - m| ≤ w;  h3 : w ≤ t * K * n;  h4 : w ^ 2 ≤ (t * K * n) ^ 2
  --> h5 : (n - m) ^ 2 ≤ (t * K * n) ^ 2
  --> ⊢ c / n + t * (c * (s / n ^ 3)) - t ^ 2 * (|c| * (3 * K ^ 2) / n) ≤ c / m
  have m1 : n/2 ≤ m := by nlinarith only [(abs_le.1 h2).2, h3, k, n0]
  have m0 : 0 < m := by linarith
  have : |1/m-1/n-t*s/n^3| ≤ 3*(t*K*n)^2/n^3 := by
    rw [show 1/m-1/n-t*s/n^3 = ((n-m)^2*(n/m+1/2)-w^2/2)/n^3 by rw [show t*s = (n^2+w^2-m^2)/2 by linarith]; field_simp; ring, abs_div, abs_of_pos (pow_pos n0 3)]
    --> ⊢ |(n - m) ^ 2 * (n / m + 1 / 2) - w ^ 2 / 2| / n ^ 3 ≤ 3 * (t * K * n) ^ 2 / n ^ 3
    gcongr ?_/_
    --> ⊢ |(n - m) ^ 2 * (n / m + 1 / 2) - w ^ 2 / 2| ≤ 3 * (t * K * n) ^ 2
    have : n/m ≤ 2 := by rw [div_le_iff₀ m0]; /-> ⊢ n ≤ 2 * m -/ linarith
    rw [abs_le]; /-> ⊢ -(3 * (t * K * n) ^ 2) ≤ … ∧ (n - m) ^ 2 * (n / m + 1 / 2) - w ^ 2 / 2 ≤ 3 * (t * K * n) ^ 2 -/ constructor <;> linarith [sq_nonneg w, mul_le_mul_of_nonneg_left this (sq_nonneg (n-m)), (by positivity : 0 ≤ (n-m)^2*(n/m+1/2))]
  rw [show 3*(t*K*n)^2/n^3 = 3*t^2*K^2/n by field_simp] at this
  --> this : |1 / m - 1 / n - t * s / n ^ 3| ≤ 3 * t ^ 2 * K ^ 2 / n
  have := mul_le_mul_of_nonneg_left this (abs_nonneg c); rw [← abs_mul] at this
  --> this : |c * (1 / m - 1 / n - t * s / n ^ 3)| ≤ |c| * (3 * t ^ 2 * K ^ 2 / n)
  linear_combination (abs_le.1 this).1

theorem qL {T : Space →L[ℝ] Space} {K} (h : ‖T‖ ≤ K) (p : Space) : |⟪p, T p⟫| ≤ K*‖p‖^2 := by
  grw [abs_real_inner_le_norm, T.le_opNorm, h]; /-> ⊢ ‖p‖ * (K * ‖p‖) ≤ K * ‖p‖ ^ 2 -/ linarith
theorem flow (d : ∀ y, HasFDerivAt G (L y) y) {K t : ℝ} (b : ∀ y, ‖L y‖ ≤ K) (p : 0 < t) (k : t*K < 1/2) (sy : ∀ y a b, ⟪L y a, b⟫ = ⟪a, L y b⟫)
    {ψ : Config N → ℝ} (T : Test ψ) : let Φ := fun (x : Config N) i => x i-t • G (x i)
    let J := fun x : Config N => ∏ i, (ContinuousLinearMap.id ℝ Space - t • L (x i)).det
    Trial (ψ ∘ Φ) ∧ (∀ F : Config N → ℝ, Integrable F → Integrable (fun x => |J x| * F (Φ x)) ∧ ∫ x, |J x| * F (Φ x) = ∫ x, F x) ∧
    ∀ i x, gradSqOf i (ψ ∘ Φ) x + 2*t*⟪gv i (ψ ∘ Φ) x, L (x i) (gv i (ψ ∘ Φ) x)⟫ ≤ gradSqOf i ψ (Φ x) := by
  intro Φ J
  --> Φ : Config N → Fin N → Space;  J : Config N → ℝ
  --> ⊢ Trial (ψ ∘ Φ) ∧ (∀ (F : Config N → ℝ), Integrable F volume → Integrable (fun x => |J x| * F (Φ x)) volume ∧ ∫ (x : Config N), |J x| * F (Φ x) = ∫ (x : Config N), F x) ∧ ∀ (i : Fin N) (x : Config N), gradSqOf i (ψ ∘ Φ) x + 2 * t * ⟪gv i (ψ ∘ Φ) x, (L (x i)) (gv i (ψ ∘ Φ) x)⟫ ≤ gradSqOf i ψ (Φ x)
  have K0 := (norm_nonneg _).trans (b 0)
  --> K0 : 0 ≤ K
  have l : LipschitzWith (1/2) fun y => t • G y := lipschitzWith_of_nnnorm_fderiv_le (𝕜 := ℝ) (fun y => ((d y).fun_const_smul t).differentiableAt) fun y => by
    --> y : Space  ⊢ ‖fderiv ℝ (fun y => t • G y) y‖₊ ≤ 1 / 2
    rw [((d y).fun_const_smul t).fderiv, ← NNReal.coe_le_coe, coe_nnnorm, norm_smul, Real.norm_of_nonneg p.le]; grw [b y, k]; /-> ⊢ 1 / 2 ≤ ↑(1 / 2) -/ simp
  have l : LipschitzWith (1/2) fun (x : Config N) i => t • G (x i) := .of_dist_le_mul fun x y => (dist_pi_le_iff (by positivity)).2 fun i => by grw [l.dist_le_mul, dist_le_pi_dist]
  have an (x y) : ‖x-y‖ ≤ 2*‖Φ x-Φ y‖ := by
    have a := l.norm_sub_le x y
    --> a : ‖(fun i => t • G (x i)) - fun i => t • G (y i)‖ ≤ ↑(1 / 2) * ‖x - y‖
    have := norm_add_le (Φ x-Φ y) ((fun i => t • G (x i))-fun i => t • G (y i))
    --> this : ‖Φ x - Φ y + ((fun i => t • G (x i)) - fun i => t • G (y i))‖ ≤ ‖Φ x - Φ y‖ + ‖(fun i => t • G (x i)) - fun i => t • G (y i)‖
    rw [show Φ x-Φ y+((fun i => t • G (x i))-fun i => t • G (y i)) = x-y by funext i; simp [Φ]; abel] at this
    --> this : ‖x - y‖ ≤ ‖Φ x - Φ y‖ + ‖(fun i => t • G (x i)) - fun i => t • G (y i)‖
    push_cast at a; /-> a : ‖(fun i => t • G (x i)) - fun i => t • G (y i)‖ ≤ 1 / 2 * ‖x - y‖ -/ linarith
  have inj : Injective Φ := fun x y h => by simpa [h, sub_eq_zero] using an x y
  have su : Surjective Φ := fun y => by
    --> y : Fin N → Space  ⊢ ∃ a, Φ a = y
    have c : ContractingWith (1/2) fun x : Config N => y+fun i => t • G (x i) := ⟨by norm_num, by simpa using (LipschitzWith.const y).add l⟩
    exact ⟨c.fixedPoint, sub_eq_of_eq_add c.fixedPoint_isFixedPt.symm⟩
  let P (x : Config N) : Config N →L[ℝ] Config N := .pi fun i => (ContinuousLinearMap.id ℝ Space - t • L (x i)) ∘L .proj i
  have D (x) : HasFDerivAt Φ (P x) x := hasFDerivAt_pi.2 fun i => HasFDerivAt.comp (f := fun x : Config N => x i) x ((hasFDerivAt_id (x i)).sub ((d (x i)).const_smul t)) (hasFDerivAt_apply i x)
  have dt (x) : (P x).det = J x := ContinuousLinearMap.det_pi _
  refine ⟨T.trial.comp ⟨.of_lipschitz (LipschitzWith.id.sub l), 2+2*‖Φ 0‖, fun x => ?_⟩, fun F i => ⟨?_, ?_⟩, fun i x => ?_⟩
  --> x : Config N  ⊢ ‖x‖ ≤ (2 + 2 * ‖Φ 0‖) * (1 + ‖Φ x‖)
  · have := an x 0; rw [sub_zero] at this; /-> this : ‖x‖ ≤ 2 * ‖Φ x - Φ 0‖ -/ nlinarith [norm_sub_le (Φ x) (Φ 0), norm_nonneg (Φ x), norm_nonneg (Φ 0)]
  --> F : Config N → ℝ;  i : Integrable F volume  ⊢ Integrable (fun x => |J x| * F (Φ x)) volume
  · simpa [dt] using (integrableOn_image_iff_integrableOn_abs_det_fderiv_smul volume .univ (fun x _ => (D x).hasFDerivWithinAt) inj.injOn F).1 i.integrableOn
  --> F : Config N → ℝ;  i : Integrable F volume
  --> ⊢ ∫ (x : Config N), |J x| * F (Φ x) = ∫ (x : Config N), F x
  · simpa [dt, su.range_eq] using (integral_image_eq_integral_abs_det_fderiv_smul volume .univ (fun x _ => (D x).hasFDerivWithinAt) inj.injOn F).symm
  --> i : Fin N;  x : Config N
  have e : gv i (ψ ∘ Φ) x = gv i ψ (Φ x) - t • L (x i) (gv i ψ (Φ x)) := ext_inner_right ℝ fun v => by
    --> v : Space  ⊢ ⟪gv i (ψ ∘ Φ) x, v⟫ = ⟪gv i ψ (Φ x) - t • (L (x i)) (gv i ψ (Φ x)), v⟫
    rw [inner_sub_left, real_inner_smul_left, sy, ← inner_smul_right, ← inner_sub_right, gv_in, gv_in, ((T.differentiable _).hasFDerivAt.comp x (D x)).fderiv]
    --> ⊢ (fderiv ℝ ψ (Φ x) ∘SL P x) (Pi.single i v) = (fderiv ℝ ψ (Φ x)) (Pi.single i (v - t • (L (x i)) v))
    refine congrArg (fderiv ℝ ψ (Φ x)) (funext fun j => ?_)
    --> j : Fin N  ⊢ ↑(P x) (Pi.single i v) j = Pi.single i (v - t • (L (x i)) v) j
    by_cases h : j = i <;> simp [P, h]
  rw [gv_sq, gv_sq, e]; generalize gv i ψ (Φ x) = q
  --> q : Space
  --> ⊢ ‖q - t • (L (x i)) q‖ ^ 2 + 2 * t * ⟪q - t • (L (x i)) q, (L (x i)) (q - t • (L (x i)) q)⟫ ≤ ‖q‖ ^ 2
  have a := (abs_le.1 (qL (b (x i)) (L (x i) q))).2
  --> a : ⟪(L (x i)) q, (L (x i)) ((L (x i)) q)⟫ ≤ K * ‖(L (x i)) q‖ ^ 2
  have c : 2*t*⟪L (x i) q, L (x i) (L (x i) q)⟫ ≤ 3*‖L (x i) q‖^2 := by nlinarith only [a, p, k, sq_nonneg ‖L (x i) q‖]
  simp only [← real_inner_self_eq_norm_sq, map_sub, map_smul, inner_sub_left, inner_sub_right, real_inner_smul_left, inner_smul_right, sy] at c ⊢
  --> c : 2 * t * ⟪q, (L (x i)) ((L (x i)) ((L (x i)) q))⟫ ≤ 3 * ⟪q, (L (x i)) ((L (x i)) q)⟫
  --> ⊢ ⟪q, q⟫ - t * ⟪q, (L (x i)) q⟫ - t * (⟪q, (L (x i)) q⟫ - t * ⟪q, (L (x i)) ((L (x i)) q)⟫) + 2 * t * (⟪q, (L (x i)) q⟫ - t * ⟪q, (L (x i)) ((L (x i)) q)⟫ - t * (⟪q, (L (x i)) ((L (x i)) q)⟫ - t * ⟪q, (L (x i)) ((L (x i)) ((L (x i)) q))⟫)) ≤ ⟪q, q⟫
  linarith [mul_le_mul_of_nonneg_left c (sq_nonneg t)]

def vir (L : Space → Space →L[ℝ] Space) (V D u : Config N → ℝ) (x : Config N) : ℝ :=
  (∑ i, ⟪gv i u x, L (x i) (gv i u x)⟫) + D x*u x^2 - (∑ i, ∑ k, L (x i) (unit k) k)*bil V u u x
theorem vir_int {u} (s : ∀ i j, Slow fun y => L y (unit j) i) (a : Weight V) (b : Weight D) (t : Trial u) : Integrable (vir L V D u) := by
  have e (y q k) : L y q k = ∑ j, q j*L y (unit j) k := by
    conv_lhs => rw [← (EuclideanSpace.basisFun (Fin 3) ℝ).sum_repr q]
    --> ⊢ ((L y) (∑ i, ((EuclideanSpace.basisFun (Fin 3) ℝ).repr q).ofLp i • (EuclideanSpace.basisFun (Fin 3) ℝ) i)).ofLp k = …
    simp [unit]
  obtain ⟨m, hm⟩ : ∃ m : Fin 3 → Fin 3 → Space → ℝ, ∀ i j y, L y (unit j) i = m i j y := ⟨_, fun _ _ _ => rfl⟩
  unfold vir bil; simp only [inner3, e _ (gv _ _ _), hm] at s ⊢; simp only [gv]; /-> s : ∀ (i j : Fin 3), Slow fun y => m i j y  ⊢ Integrable (fun x => ∑ x_1, ∑ x_2, pd (unitOf x_1 x_2) u x * ∑ x_3, pd (unitOf x_1 x_3) u x * m x_2 x_3 (x x_1) + D x * u x ^ 2 - (∑ x_1, ∑ x_2, m x_2 x_2 (x x_1)) * ((∑ i, ∑ k, pd (unitOf i k) u x * pd (unitOf i k) u x) / 2 + V x * (u x * u x))) volume -/ fun_prop
theorem scal {t a r e z m U C : ℝ} (t0 : 0 < t) (t1 : t ≤ 1) (ha : |a| ≤ C) (hr : |r| ≤ C) (he : |e| ≤ U) (hz : |z| ≤ U) (hm : |m| ≤ U) :
    e+t*(z-a*e)-t^2*((2*C+1)*3*U) ≤ (1-t*a+t^2*r)*(e+t*z-t^2*m) := by
  have C0 := (abs_nonneg _).trans ha; have U0 := (abs_nonneg _).trans he
  --> C0 : 0 ≤ C;  U0 : 0 ≤ U
  have h : |t| ≤ 1 := by rwa [abs_of_pos t0]
  have : |r*e+(t*r-a)*(z-t*m)-m| ≤ C*U+(1*C+C)*(U+1*U)+U := by
    grw [abs_sub, abs_add_le, abs_mul, abs_mul, abs_sub, abs_sub, abs_mul, abs_mul]; /-> ⊢ |r| * |e| + (|t| * |r| + |a|) * (|z| + |t| * |m|) + |m| ≤ C * U + (1 * C + C) * (U + 1 * U) + U -/ gcongr
  linarith [mul_le_mul_of_nonneg_left (abs_le.1 this).1 (sq_nonneg t), (by positivity : 0 ≤ t^2*(C+2)*U)]
set_option maxHeartbeats 1000000 in
theorem virial (g : Gr up V) (mD : Mild D) (lo : Low G V D) (d : ∀ y, HasFDerivAt G (L y) y) (cL : Continuous L) {K : ℝ} (b : ∀ y, ‖L y‖ ≤ K)
    (sy : ∀ y a b, ⟪L y a, b⟫ = ⟪a, L y b⟫) : ∃ T, Near up V T ∧ ∀ n, 1/2 ≤ ∫ x, T n x^2 ∧ Integrable (vir L V D (T n)) ∧ ∫ x, vir L V D (T n) x ≤ 1/(n+1) := by
  suffices h : ∀ ε > 0, ∃ u, Trial u ∧ Pauli up u ∧ ∫ x, u x^2 ≤ 2 ∧ qq V u u ≤ ε ∧ 1/2 ≤ ∫ x, u x^2 ∧ Integrable (vir L V D u) ∧ ∫ x, vir L V D u x ≤ ε by
    --> h : ∀ ε > 0, ∃ u, Trial u ∧ Pauli up u ∧ ∫ (x : Fin N → Space), u x ^ 2 ≤ 2 ∧ qq V u u ≤ ε ∧ 1 / 2 ≤ ∫ (x : Fin N → Space), u x ^ 2 ∧ Integrable (vir L V D u) volume ∧ ∫ (x : Config N), vir L V D u x ≤ ε
    choose T a b c d e using fun n : ℕ => h (1/(n+1)) (by positivity)
    --> T : ℕ → (Fin N → Space) → ℝ;  a : ∀ (n : ℕ), Trial (T n);  b : ∀ (n : ℕ), Pauli up (T n)
    --> c : ∀ (n : ℕ), ∫ (x : Fin N → Space), T n x ^ 2 ≤ 2;  d : ∀ (n : ℕ), qq V (T n) (T n) ≤ 1 / (↑n + 1)
    --> e : ∀ (n : ℕ), 1 / 2 ≤ ∫ (x : Fin N → Space), T n x ^ 2 ∧ Integrable (vir L V D (T n)) volume ∧ ∫ (x : Config N), vir L V D (T n) x ≤ 1 / (↑n + 1)
    exact ⟨T, ⟨a, b, c, squeeze_zero (fun n => g.pos _ (a n) (b n)) d tendsto_one_div_add_atTop_nhds_zero_nat⟩, e⟩
  intro ε ε0
  --> ε : ℝ;  ε0 : ε > 0
  have K0 := (norm_nonneg _).trans (b 0)
  --> K0 : 0 ≤ K
  have en (i j y) : |L y (unit j) i| ≤ K := (PiLp.norm_apply_le _ i).trans (((L y).unit_le_opNorm _ (by simp [unit])).trans (b y))
  have bt : Bd fun p : Set.Icc (0:ℝ) 1 × Config N => p.1.1 := ⟨1, fun p => abs_le.2 ⟨by linarith [p.1.2.1], p.1.2.2⟩⟩
  obtain ⟨⟨C1, c1⟩, r, ⟨C2, c2⟩, hJ⟩ := Ex.prod bt univ fun i => Ex.det bt (L := fun p => L (p.2 i)) fun a b => ⟨K, fun p => en _ _ _⟩
  --> C1 : ℝ
  --> c1 : ∀ (x : ↑(Set.Icc 0 1) × Config N), |(fun x => ∑ i, ∑ k, ((L (x.2 i)) (unit k)).ofLp k) x| ≤ C1
  --> r : ↑(Set.Icc 0 1) × Config N → ℝ
  --> hJ : ∀ (x : ↑(Set.Icc 0 1) × Config N), (fun x => ∏ i, (ContinuousLinearMap.id ℝ Space - ↑x.1 • L (x.2 i)).det) x = 1 - (fun p => ↑p.1) x * (fun x => ∑ i, ∑ k, ((L (x.2 i)) (unit k)).ofLp k) x + (fun p => ↑p.1) x ^ 2 * r x
  --> C2 : ℝ;  c2 : ∀ (x : ↑(Set.Icc 0 1) × Config N), |r x| ≤ C2
  obtain ⟨C, C0, l1, l2⟩ : ∃ C, 0 ≤ C ∧ C1 ≤ C ∧ C2 ≤ C := ⟨max 0 (max C1 C2), by simp⟩
  obtain ⟨M, mM, lo⟩ := lo
  --> M : Config N → ℝ;  mM : Mild M
  --> lo : ∀ᶠ (t : ℝ) in 𝓝[>] 0, ∀ᵐ (x : Config N), V x + t * D x - t ^ 2 * M x ≤ V fun i => x i - t • G (x i)
  have ab {M : Config N → ℝ} (h : Mild M) : Mild fun x => |M x| := h.mono h.weight.abs.aestronglyMeasurable (by simp)
  obtain ⟨A, A0, hA⟩ := mildT (((ab g.mild).add (ab mD)).add (ab mM))
  --> A : ℝ;  A0 : A ≥ 0
  --> hA : ∀ (u : Config N → ℝ), Trial u → |∫ (x : Config N), (|V x| + |D x| + |M x|) * u x ^ 2| ≤ kin u / 4 + A * ∫ (x : Config N), u x ^ 2
  obtain ⟨B, B0, hB⟩ := coer g.mild
  --> B : ℝ;  B0 : B ≥ 0
  --> hB : ∀ (u : Config N → ℝ), Trial u → kin u ≤ 4 * qq V u u + 4 * B * ∫ (x : Config N), u x ^ 2
  obtain ⟨H, hH⟩ : ∃ H, H = 2*((K+2)*(4+8*B)+2*A) := ⟨_, rfl⟩
  obtain ⟨t, t0, t1, tK, tC, t2, t3, lo⟩ := ((eventually_mem_nhdsWithin (s := Set.Ioi (0:ℝ))).and <| (smallt 1).and <| (smallt K).and <| (smallt (2*C)).and <| (smallt ((K+2)*4*(7*C+4))).and <| (smallt ((1+(7*C+4)*H)/ε)).and lo).exists
  --> t : ℝ;  t0 : t ∈ Set.Ioi 0;  t1 : t * 1 < 1 / 2;  tK : t * K < 1 / 2;  tC : t * (2 * C) < 1 / 2
  --> t2 : t * ((K + 2) * 4 * (7 * C + 4)) < 1 / 2;  t3 : t * ((1 + (7 * C + 4) * H) / ε) < 1 / 2
  --> lo : ∀ᵐ (x : Config N), V x + t * D x - t ^ 2 * M x ≤ V fun i => x i - t • G (x i)
  have t0 : 0 < t := t0
  have t1 : t ≤ 1 := by linarith
  obtain ⟨ψ, T, P, n1, q1⟩ := g.near (t^2) (by positivity)
  --> ψ : (Fin N → Space) → ℝ;  T : Test ψ;  P : Pauli up ψ;  n1 : ∫ (x : Fin N → Space), ψ x ^ 2 = 1
  --> q1 : qq V ψ ψ ≤ t ^ 2
  obtain ⟨tu, cv, kn⟩ := flow d b t0 tK sy T
  --> tu : Trial (ψ ∘ fun x i => x i - t • G (x i))
  --> cv : ∀ (F : Config N → ℝ), Integrable F volume → Integrable (fun x => |(fun x => ∏ i, (ContinuousLinearMap.id ℝ Space - t • L (x i)).det) x| * F ((fun x i => x i - t • G (x i)) x)) volume ∧ ∫ (x : Config N), |(fun x => ∏ i, (ContinuousLinearMap.id ℝ Space - t • L (x i)).det) x| * F ((fun x i => x i - t • G (x i)) x) = ∫ (x : Config N), F x
  --> kn : ∀ (i : Fin N) (x : Config N), gradSqOf i (ψ ∘ fun x i => x i - t • G (x i)) x + 2 * t * ⟪gv i (ψ ∘ fun x i => x i - t • G (x i)) x, (L (x i)) (gv i (ψ ∘ fun x i => x i - t • G (x i)) x)⟫ ≤ gradSqOf i ψ ((fun x i => x i - t • G (x i)) x)
  beta_reduce at cv kn
  --> cv : ∀ (F : Config N → ℝ), Integrable F volume → Integrable (fun x => |…| * F fun i => x i - t • G (x i)) volume ∧ (∫ (x : Config N), |…| * F fun i => x i - t • G (x i)) = ∫ (x : Config N), F x
  --> kn : ∀ (i : Fin N) (x : Config N), … ≤ gradSqOf i ψ fun i => x i - t • G (x i)
  set u := ψ ∘ fun (x : Config N) i => x i-t • G (x i) with hu
  have ev (x : Config N) : ψ (fun i => x i-t • G (x i)) = u x := rfl
  have pu : Pauli up u := fun i j a b x => P i j a b fun i => x i-t • G (x i)
  clear_value u
  let τ : Set.Icc (0:ℝ) 1 := ⟨t, t0.le, t1⟩
  have c1 (x : Config N) : |∑ i, ∑ k, L (x i) (unit k) k| ≤ C := (c1 (τ,x)).trans l1
  have c2 (x) := (c2 (τ,x)).trans l2
  --> c2 : ∀ (x : Config N), |r (τ, x)| ≤ C
  have hJ (x : Config N) : ∏ i, (ContinuousLinearMap.id ℝ Space - t • L (x i)).det = 1-t*(∑ i, ∑ k, L (x i) (unit k) k)+t^2*r (τ,x) := hJ (τ,x)
  have tt : t^2 ≤ t := by nlinarith only [t0, t1]
  have jb (x : Config N) : 1/2 ≤ 1-t*(∑ i, ∑ k, L (x i) (unit k) k)+t^2*r (τ,x) ∧ 1-t*(∑ i, ∑ k, L (x i) (unit k) k)+t^2*r (τ,x) ≤ 2 := by
    have a := abs_le.1 (c1 x); have b := abs_le.1 (c2 x)
    --> a : -C ≤ ∑ i, ∑ k, ((L (x i)) (unit k)).ofLp k ∧ ∑ i, ∑ k, ((L (x i)) (unit k)).ofLp k ≤ C
    --> b : -C ≤ r (τ, x) ∧ r (τ, x) ≤ C
    constructor <;> nlinarith only [a.1, a.2, b.1, b.2, t0, tt, sq_nonneg t, tC, C0]
  have j0 (x) := le_trans (show (0:ℝ) ≤ 1/2 by simp) (jb x).1
  --> j0 : ∀ (x : Config N), 0 ≤ 1 - t * ∑ i, ∑ k, ((L (x i)) (unit k)).ofLp k + t ^ 2 * r (τ, x)
  simp only [hJ, fun x => abs_of_nonneg (j0 x)] at cv
  --> cv : ∀ (F : Config N → ℝ), Integrable F volume → Integrable (fun x => (1 - t * ∑ x_1, ∑ x_2, ((L (x x_1)) (unit x_2)).ofLp x_2 + t ^ 2 * r (τ, x)) * F fun i => x i - t • G (x i)) volume ∧ (∫ (x : Config N), (1 - t * ∑ x_1, ∑ x_2, ((L (x x_1)) (unit x_2)).ofLp x_2 + t ^ 2 * r (τ, x)) * F fun i => x i - t • G (x i)) = ∫ (x : Config N), F x
  obtain ⟨i1, e1⟩ := cv (fun x => ψ x^2) (by fun_prop)
  --> i1 : Integrable (fun x => (1 - t * ∑ x_1, ∑ x_2, ((L (x x_1)) (unit x_2)).ofLp x_2 + t ^ 2 * r (τ, x)) * (ψ fun i => x i - t • G (x i)) ^ 2) volume
  --> e1 : ∫ (x : Config N), (1 - t * ∑ x_1, ∑ x_2, ((L (x x_1)) (unit x_2)).ofLp x_2 + t ^ 2 * r (τ, x)) * (ψ fun i => x i - t • G (x i)) ^ 2 = ∫ (x : Config N), ψ x ^ 2
  simp only [ev] at i1 e1
  --> i1 : Integrable (fun x => … * u x ^ 2) volume
  --> e1 : ∫ (x : Config N), … * u x ^ 2 = ∫ (x : Config N), ψ x ^ 2
  have nl := integral_mono i1 (g := fun x => 2*u x^2) (by fun_prop) fun x => mul_le_mul_of_nonneg_right (jb x).2 (sq_nonneg _)
  --> nl : ∫ (x : Config N), (1 - t * ∑ x_1, ∑ x_2, ((L (x x_1)) (unit x_2)).ofLp x_2 + t ^ 2 * r (τ, x)) * u x ^ 2 ∂volume ≤ ∫ (x : Config N), 2 * u x ^ 2 ∂volume
  have nh := integral_mono (f := fun x => 1/2*u x^2) (by fun_prop) i1 fun x => mul_le_mul_of_nonneg_right (jb x).1 (sq_nonneg _)
  --> nh : ∫ (x : Config N), 1 / 2 * u x ^ 2 ∂volume ≤ ∫ (x : Config N), (1 - t * ∑ x_1, ∑ x_2, ((L (x x_1)) (unit x_2)).ofLp x_2 + t ^ 2 * r (τ, x)) * u x ^ 2 ∂volume
  rw [e1, n1, integral_const_mul] at nl nh
  --> nl : 1 ≤ 2 * ∫ (a : Config N), u a ^ 2 ∂volume;  nh : 1 / 2 * ∫ (a : Config N), u a ^ 2 ∂volume ≤ 1
  have nh : ∫ x, u x^2 ≤ 2 := by linarith only [nh]
  have w1 := g.mild.weight; have w2 := mD.weight; have w3 := mM.weight
  --> w1 : Weight V;  w2 : Weight D;  w3 : Weight M
  let U (x) := (K+1)*(∑ i, gradSqOf i u x)+(|V x|+|D x|+|M x|)*u x^2
  have iU : Integrable U := by simp only [U]; /-> ⊢ Integrable (fun x => (K + 1) * ∑ i, gradSqOf i u x + (|V x| + |D x| + |M x|) * u x ^ 2) volume -/ fun_prop
  have bs (x) : |bil V u u x| ≤ U x ∧ |(∑ i, ⟪gv i u x, L (x i) (gv i u x)⟫) + D x*u x^2| ≤ U x ∧ |M x*u x^2| ≤ U x := by
    have p : 0 ≤ ∑ i, gradSqOf i u x := sum_nonneg fun i _ => gs0 i x
    have a : |∑ i, ⟪gv i u x, L (x i) (gv i u x)⟫| ≤ K*∑ i, gradSqOf i u x := by
      grw [abs_sum_le_sum_abs, mul_sum]; /-> ⊢ ∑ i, |⟪gv i u x, (L (x i)) (gv i u x)⟫| ≤ ∑ i, K * gradSqOf i u x -/ exact sum_le_sum fun i _ => by rw [gv_sq]; /-> i : Fin N;  x✝ : i ∈ univ  ⊢ |⟪gv i u x, (L (x i)) (gv i u x)⟫| ≤ K * ‖gv i u x‖ ^ 2 -/ exact qL (b _) _
    have z (y : ℝ) : 0 ≤ |y| * u x^2 := by positivity
    rw [bil_self]
    --> ⊢ |(∑ i, gradSqOf i u x) / 2 + V x * u x ^ 2| ≤ U x ∧ …
    refine ⟨(abs_add_le _ _).trans ?_, (abs_add_le _ _).trans ?_, ?_⟩ <;> simp only [U, abs_mul, abs_sq, abs_div, abs_two, abs_of_nonneg p] <;> linarith only [a, p, z (V x), z (D x), z (M x), mul_nonneg K0 p]
  have iv := vir_int (L := L) (fun i j => .of_bounded (Continuous.measurable (by fun_prop)) K (en i j)) w1 w2 tu
  --> iv : Integrable (vir L V D u) volume
  have ib := bil_int w1 tu tu
  --> ib : Integrable (bil V u u) volume
  obtain ⟨i2, e2⟩ := cv _ (bil_int w1 T.trial T.trial)
  --> i2 : Integrable (fun x => (1 - t * ∑ x_1, ∑ x_2, ((L (x x_1)) (unit x_2)).ofLp x_2 + t ^ 2 * r (τ, x)) * bil V ψ ψ fun i => x i - t • G (x i)) volume
  --> e2 : (∫ (x : Config N), (1 - t * ∑ x_1, ∑ x_2, ((L (x x_1)) (unit x_2)).ofLp x_2 + t ^ 2 * r (τ, x)) * bil V ψ ψ fun i => x i - t • G (x i)) = ∫ (x : Config N), bil V ψ ψ x
  have m := integral_mono_ae ((ib.fun_add (iv.const_mul t)).sub' ((iU.const_mul ((2*C+1)*3)).const_mul (t^2))) i2 (lo.mono fun x l => by
    --> x : Config N;  l : V x + t * D x - t ^ 2 * M x ≤ V fun i => x i - t • G (x i)
    --> ⊢ (fun a => bil V u u a + t * vir L V D u a - t ^ 2 * ((2 * C + 1) * 3 * U a)) x ≤ (fun x => (1 - t * ∑ x_1, ∑ x_2, ((L (x x_1)) (unit x_2)).ofLp x_2 + t ^ 2 * r (τ, x)) * bil V ψ ψ fun i => x i - t • G (x i)) x
    refine (scal t0 t1 (c1 x) (c2 x) (bs x).1 (bs x).2.1 (bs x).2.2).trans (mul_le_mul_of_nonneg_left ?_ (j0 x))
    --> ⊢ bil V u u x + t * (∑ i, ⟪gv i u x, (L (x i)) (gv i u x)⟫ + D x * u x ^ 2) - t ^ 2 * (M x * u x ^ 2) ≤ …
    have := sum_le_sum (s := univ) fun i _ => kn i x
    --> this : ∑ i, (gradSqOf i u x + 2 * t * ⟪gv i u x, (L (x i)) (gv i u x)⟫) ≤ ∑ i, gradSqOf i ψ fun i => x i - t • G (x i)
    rw [sum_add_distrib, ← mul_sum] at this
    --> this : ∑ x_1, gradSqOf x_1 u x + 2 * t * ∑ i, ⟪gv i u x, (L (x i)) (gv i u x)⟫ ≤ …
    simp only [bil_self, ev]; /-> ⊢ (∑ i, gradSqOf i u x) / 2 + V x * u x ^ 2 + … - t ^ 2 * (M x * u x ^ 2) ≤ (∑ i, gradSqOf i ψ fun i => x i - t • G (x i)) / 2 + (V fun i => x i - t • G (x i)) * u x ^ 2 -/ linarith only [this, mul_le_mul_of_nonneg_right l (sq_nonneg (u x))])
  --> m : ∫ (x : Config N), bil V u u x + t * vir L V D u x - t ^ 2 * ((2 * C + 1) * 3 * U x) ≤ ∫ (x : Config N), (1 - t * ∑ x_1, ∑ x_2, ((L (x x_1)) (unit x_2)).ofLp x_2 + t ^ 2 * r (τ, x)) * bil V ψ ψ fun i => x i - t • G (x i)
  rw [e2, integral_sub (ib.fun_add (iv.const_mul t)) ((iU.const_mul _).const_mul _), integral_add ib (iv.const_mul t)] at m
  --> m : ((∫ (a : Config N), bil V u u a) + ∫ (a : Config N), t * vir L V D u a) - ∫ (a : Config N), t ^ 2 * ((2 * C + 1) * 3 * U a) ≤ ∫ (x : Config N), bil V ψ ψ x
  have vl := integral_mono (iU.const_mul (-(C+1))) iv fun x => by
    --> x : Config N  ⊢ -(C + 1) * U x ≤ vir L V D u x
    have := (le_abs_self _).trans ((abs_mul _ _).trans_le (mul_le_mul (c1 x) (bs x).1 (abs_nonneg _) C0))
    --> this : (∑ i, ∑ k, ((L (x i)) (unit k)).ofLp k) * bil V u u x ≤ C * U x
    unfold vir; /-> ⊢ -(C + 1) * U x ≤ ∑ i, ⟪gv i u x, (L (x i)) (gv i u x)⟫ + D x * u x ^ 2 - (∑ i, ∑ k, ((L (x i)) (unit k)).ofLp k) * bil V u u x -/ linarith only [this, (abs_le.1 (bs x).2.1).1]
  --> vl : ∫ (x : Config N), -(C + 1) * U x ≤ ∫ (x : Config N), vir L V D u x
  simp only [integral_const_mul] at m vl
  --> m : ((∫ (a : Config N), bil V u u a) + t * ∫ (a : Config N), vir L V D u a) - t ^ 2 * ((2 * C + 1) * 3 * ∫ (a : Config N), U a) ≤ ∫ (x : Config N), bil V ψ ψ x
  --> vl : -(C + 1) * ∫ (a : Config N), U a ≤ ∫ (x : Config N), vir L V D u x
  have U0 : 0 ≤ ∫ x, U x := integral_nonneg fun x => (abs_nonneg _).trans (bs x).1
  have U1 : ∫ x, U x ≤ (K+2)*(4*qq V u u+4*B*2)+A*2 := by
    grw [← mul_le_mul_of_nonneg_left nh A0, ← mul_le_mul_of_nonneg_left nh (by positivity : 0 ≤ 4*B), ← hB u tu]
    --> ⊢ ∫ (x : Config N), U x ≤ (K + 2) * kin u + A * ∫ (x : Config N), u x ^ 2
    have a := (abs_le.1 (hA u tu)).2; have k := kin0 (u := u)
    --> a : ∫ (x : Config N), (|V x| + |D x| + |M x|) * u x ^ 2 ≤ kin u / 4 + A * ∫ (x : Config N), u x ^ 2
    --> k : 0 ≤ kin u
    simp only [U, kin] at a k ⊢; isplit; /-> a : … ≤ (∑ i, ∫ (x : Config N), gradSqOf i u x) / 4 + A * ∫ (x : Config N), u x ^ 2;  k : 0 ≤ ∑ i, ∫ (x : Config N), gradSqOf i u x  ⊢ ((K + 1) * ∑ i, ∫ (a : Config N), gradSqOf i u a) + ∫ (a : Config N), (|V a| + |D a| + |M a|) * u a ^ 2 ≤ ((K + 2) * ∑ i, ∫ (x : Config N), gradSqOf i u x) + A * ∫ (x : Config N), u x ^ 2 -/ linarith only [a, k]
  have q0 := g.pos u tu pu
  --> q0 : 0 ≤ qq V u u
  have m := m.trans q1
  --> m : ((∫ (a : Config N), bil V u u a) + t * ∫ (a : Config N), vir L V D u a) - t ^ 2 * ((2 * C + 1) * 3 * ∫ (a : Config N), U a) ≤ t ^ 2
  rw [← qq] at m
  --> m : (qq V u u + t * ∫ (a : Config N), vir L V D u a) - t ^ 2 * ((2 * C + 1) * 3 * ∫ (a : Config N), U a) ≤ t ^ 2
  generalize ∫ x, U x = Y at m vl U0 U1
  --> Y : ℝ;  m : (qq V u u + t * ∫ (a : Config N), vir L V D u a) - t ^ 2 * ((2 * C + 1) * 3 * Y) ≤ t ^ 2
  --> vl : -(C + 1) * Y ≤ ∫ (x : Config N), vir L V D u x;  U0 : 0 ≤ Y
  --> U1 : Y ≤ (K + 2) * (4 * qq V u u + 4 * B * 2) + A * 2
  have q2 : qq V u u ≤ t*(1+(7*C+4)*Y) := by
    linarith only [m, tt, mul_le_mul_of_nonneg_left vl t0.le, mul_le_mul_of_nonneg_right tt (by positivity : 0 ≤ (2*C+1)*Y)]
  have K2 : 0 ≤ K+2 := by positivity
  have Y1 : Y ≤ H := by linarith only [hH, U1, mul_le_mul_of_nonneg_left q2 K2, mul_le_mul_of_nonneg_left t1 K2, mul_le_mul_of_nonneg_left t2.le U0]
  have fin : t*(1+(7*C+4)*Y) ≤ ε := by
    rw [← mul_div_assoc, div_lt_iff₀ ε0] at t3; grw [Y1]; /-> t3 : t * (1 + (7 * C + 4) * H) < 1 / 2 * ε  ⊢ t * (1 + (7 * C + 4) * H) ≤ ε -/ linarith only [t3, ε0]
  refine ⟨u, tu, pu, nh, q2.trans fin, by linarith only [nl], iv, le_trans (le_of_mul_le_mul_left ?_ t0) fin⟩
  --> ⊢ t * ∫ (x : Config N), vir L V D u x ≤ t * (t * (1 + (7 * C + 4) * Y))
  linarith only [m, q0, (by positivity : 0 ≤ t^2*(C+1)*Y)]
end QM
end
end

-- Module Rem
section
noncomputable section
namespace QM
open Finset Filter Topology Function
open Equiv (swap)
variable {N up : ℕ} {c : ℝ} {v : Space → ℝ}
theorem halfpos (g : Gr up (pot (N := N) c v)) (i : Fin N) {u : Config N → ℝ} (t : Trial u) (R : ℝ)
    (p : ∀ a b : Fin N, a ≠ i → b ≠ i → a ≠ b → (a.val < up ↔ b.val < up) → ∀ x, u (x ∘ swap a b) = -u x)
    (s : ∀ x, u x ≠ 0 → R+1 ≤ ‖x i‖ ∧ ∀ j ≠ i, ‖x j‖ ≤ R) : 0 ≤ qq (pot c v) u u := by
  let e (j : Fin N) : ℝ := if j = i then 1 else if (j.val < up ↔ i.val < up) then -1 else 0
  have tj (j) : Trial fun x : Config N => u (x ∘ swap i j) := t.comp (.perm _)
  have P := g.pos (fun x => ∑ j, e j*u (x ∘ swap i j)) (Trial.sum _ fun j _ => (tj j).const_mul _) (by
    --> ⊢ Pauli up fun x => ∑ j, e j * u (x ∘ ⇑(Equiv.swap i j))
    intro a b n h x
    --> a b : Fin N;  n : a ≠ b;  h : ↑a < up ↔ ↑b < up;  x : Fin N → Space
    --> ⊢ (fun x => …) (x ∘ ⇑(Equiv.swap a b)) = -(fun x => ∑ j, e j * u (x ∘ ⇑(Equiv.swap i j))) x
    wlog hb : b ≠ i generalizing a b
    --> this : ∀ (a b : Fin N), a ≠ b → (↑a < up ↔ ↑b < up) → b ≠ i → (fun x => ∑ j, e j * u (x ∘ ⇑(Equiv.swap i j))) (x ∘ ⇑(Equiv.swap a b)) = -(fun x => ∑ j, e j * u (x ∘ ⇑(Equiv.swap i j))) x
    --> hb : ¬b ≠ i
    · rw [Equiv.swap_comm]; /-> ⊢ … (x ∘ ⇑(Equiv.swap b a)) = … -/ exact this b a n.symm h.symm (by grind)
    --> hb : b ≠ i
    simp only [← sum_neg_distrib]
    --> ⊢ ∑ j, e j * u ((x ∘ ⇑(Equiv.swap a b)) ∘ ⇑(Equiv.swap i j)) = ∑ x_1, -(e x_1 * u (x ∘ ⇑(Equiv.swap i x_1)))
    rw [← Equiv.sum_comp (swap a b)]; refine sum_congr rfl fun j _ => ?_
    --> j : Fin N;  x✝ : j ∈ univ
    --> ⊢ e ((Equiv.swap a b) j) * u ((x ∘ ⇑(Equiv.swap a b)) ∘ ⇑(Equiv.swap i ((Equiv.swap a b) j))) = -(e j * u (x ∘ ⇑(Equiv.swap i j)))
    by_cases ha : a = i
    --> ha : a = i
    · subst ha
      --> p : ∀ (a_1 b : Fin N), a_1 ≠ a → b ≠ a → a_1 ≠ b → (↑a_1 < up ↔ ↑b < up) → ∀ (x : Fin N → Space), u (x ∘ ⇑(Equiv.swap a_1 b)) = -u x
      --> s : ∀ (x : Config N), u x ≠ 0 → R + 1 ≤ ‖x a‖ ∧ ∀ (j : Fin N), j ≠ a → ‖x j‖ ≤ R
      --> tj : ∀ (j : Fin N), Trial fun x => u (x ∘ ⇑(Equiv.swap a j));  hb : b ≠ a
      --> ⊢ e ((Equiv.swap a b) j) * u ((x ∘ ⇑(Equiv.swap a b)) ∘ ⇑(Equiv.swap a ((Equiv.swap a b) j))) = -(e j * u (x ∘ ⇑(Equiv.swap a j)))
      by_cases h1 : j = a
      --> h1 : j = a
      · simp [h1, e, hb, h, comp_def]
      --> h1 : ¬j = a
      by_cases h2 : j = b
      --> h2 : j = b
      · simp [h2, e, hb, h]
      --> h2 : ¬j = b
      rw [Equiv.swap_apply_of_ne_of_ne h1 h2]
      --> ⊢ e j * u ((x ∘ ⇑(Equiv.swap a b)) ∘ ⇑(Equiv.swap a j)) = -(e j * u (x ∘ ⇑(Equiv.swap a j)))
      by_cases k : (j.val < up ↔ a.val < up)
      --> k : ↑j < up ↔ ↑a < up
      · rw [← mul_neg, ← p j b h1 hb h2 (k.trans h)]; congr 2; funext m; simp only [comp, Equiv.swap_apply_def]; /-> m : Fin N  ⊢ x (if (if m = a then j else if m = j then a else m) = a then b else if (if m = a then j else if m = j then a else m) = b then a else if m = a then j else if m = j then a else m) = x (if (if m = j then b else if m = b then j else m) = a then j else if (if m = j then b else if m = b then j else m) = j then a else if m = j then b else if m = b then j else m) -/ grind
      --> k : ¬(↑j < up ↔ ↑a < up)
      · simp [e, h1, k]
    --> ha : ¬a = i
    · rw [← mul_neg, ← p a b ha hb n h]; congr 1
      --> ⊢ e ((Equiv.swap a b) j) = e j
      · simp only [e, Equiv.swap_apply_def]; /-> ⊢ (if (if j = a then b else if j = b then a else j) = i then 1 else if ↑(if j = a then b else if j = b then a else j) < up ↔ ↑i < up then -1 else 0) = if j = i then 1 else if ↑j < up ↔ ↑i < up then -1 else 0 -/ grind
      --> ⊢ … = u ((x ∘ ⇑(Equiv.swap i j)) ∘ ⇑(Equiv.swap a b))
      · congr 1; funext m; simp only [comp]; congr 1
        --> m : Fin N
        --> ⊢ (Equiv.swap a b) ((Equiv.swap i ((Equiv.swap a b) j)) m) = (Equiv.swap i j) ((Equiv.swap a b) m)
        rw [← (swap a b).injective.swap_apply i, Equiv.swap_apply_self, Equiv.swap_apply_of_ne_of_ne (Ne.symm ha) hb.symm])
  --> P : 0 ≤ qq (pot c v) (fun x => ∑ j, e j * u (x ∘ ⇑(Equiv.swap i j))) fun x => ∑ j, e j * u (x ∘ ⇑(Equiv.swap i j))
  rw [qq_form up, form_sum_sum g.mild.weight _ _ _ _ (fun j _ => tj j) fun j _ => tj j] at P
  --> P : 0 ≤ ∑ i_1, ∑ j, (e i_1 * form (SS up (pot c v)) (fun x => u (x ∘ ⇑(Equiv.swap i i_1))) fun x => u (x ∘ ⇑(Equiv.swap i j))) * e j
  have k (a b) : qq (pot c v) (fun x => u (x ∘ swap i a)) (fun x => u (x ∘ swap i b)) = if a = b then qq (pot c v) u u else 0 := by
    split_ifs with h
    --> h : a = b
    --> ⊢ (qq (pot c v) (fun x => u (x ∘ ⇑(Equiv.swap i a))) fun x => u (x ∘ ⇑(Equiv.swap i b))) = qq (pot c v) u u
    · subst h; unfold qq; rw [← integral_relabel (swap i a) (bil _ u u)]; congr 1; ext x
      --> x : Config N
      --> ⊢ bil (pot c v) … (fun x => u (x ∘ ⇑(Equiv.swap i a))) x = bil (pot c v) u u (x ∘ ⇑(Equiv.swap i a))
      unfold bil; rw [← Equiv.sum_comp (swap i a)]; /-> ⊢ (∑ i_1, ∑ k, pd (unitOf ((Equiv.swap i a) i_1) k) … x * pd (unitOf ((Equiv.swap i a) i_1) k) … x) / 2 + pot c v x * ((fun x => u (x ∘ ⇑(Equiv.swap i a))) x * (fun x => u (x ∘ ⇑(Equiv.swap i a))) x) = (∑ i_1, ∑ k, pd (unitOf i_1 k) u (x ∘ ⇑(Equiv.swap i a)) * pd (unitOf i_1 k) u (x ∘ ⇑(Equiv.swap i a))) / 2 + pot c v (x ∘ ⇑(Equiv.swap i a)) * (u (x ∘ ⇑(Equiv.swap i a)) * u (x ∘ ⇑(Equiv.swap i a))) -/ simp only [pd_relabel, pot_perm]
    --> h : ¬a = b
    --> ⊢ (qq (pot c v) (fun x => u (x ∘ ⇑(Equiv.swap i a))) fun x => u (x ∘ ⇑(Equiv.swap i b))) = 0
    refine integral_eq_zero_of_ae (.of_forall fun x => ?_)
    --> x : Config N
    --> ⊢ bil (pot c v) (fun x => u (x ∘ ⇑(Equiv.swap i a))) (fun x => u (x ∘ ⇑(Equiv.swap i b))) x = 0 x
    have ct : ContinuousAt (fun y : Config N => ‖y a‖) x := (continuous_apply a).norm.continuousAt
    have : (fun x => u (x ∘ swap i a)) =ᶠ[𝓝 x] (fun _ => 0) ∨ (fun x => u (x ∘ swap i b)) =ᶠ[𝓝 x] (fun _ => 0) := by
      by_cases l : R < ‖x a‖
      --> l : R < ‖x a‖
      · right; filter_upwards [ct.eventually (lt_mem_nhds l)] with y hy
        --> y : Config N;  hy : R < ‖y a‖  ⊢ u (y ∘ ⇑(Equiv.swap i b)) = 0
        by_contra n; have := (s _ n).2 (swap i b a) (by simp [Equiv.swap_apply_eq_iff, h]); simp at this; /-> n : ¬u (y ∘ ⇑(Equiv.swap i b)) = 0;  this : ‖y a‖ ≤ R  ⊢ False -/ linarith
      --> l : ¬R < ‖x a‖
      · left; filter_upwards [ct.eventually (gt_mem_nhds (show ‖x a‖ < R+1 by linarith))] with y hy
        --> y : Config N;  hy : ‖y a‖ < R + 1  ⊢ u (y ∘ ⇑(Equiv.swap i a)) = 0
        by_contra n; have := (s _ n).1; simp at this; /-> n : ¬u (y ∘ ⇑(Equiv.swap i a)) = 0;  this : R + 1 ≤ ‖y a‖  ⊢ False -/ linarith
    --> this : ((fun x => u (x ∘ ⇑(Equiv.swap i a))) =ᶠ[𝓝 x] fun x => 0) ∨ (fun x => u (x ∘ ⇑(Equiv.swap i b))) =ᶠ[𝓝 x] fun x => 0
    rcases this with h | h <;> (have := h.eq_of_nhds; simp only [bil, pd, h.fderiv_eq, this]; simp)
  simp only [← qq_form, k, mul_ite, ite_mul, mul_zero, zero_mul, sum_ite_eq, mem_univ, if_true, mul_right_comm _ (qq _ _ _), ← sum_mul] at P
  --> P : 0 ≤ (∑ i, e i * e i) * qq (pot c v) u u
  exact nonneg_of_mul_nonneg_right P (sum_pos' (fun _ _ => mul_self_nonneg _) ⟨i, by simp [e]⟩)

theorem farbump (R ε : ℝ) (p : 0 < ε) (r : 0 < R) : ∃ b : Space → ℝ, Test b ∧ 0 < ∫ y, b y^2 ∧ ∫ y, gradSq b y ≤ ε*∫ y, b y^2 ∧ ∀ y, b y ≠ 0 → R ≤ ‖y‖ := by
  let b : ContDiffBump (0 : Space) := ⟨1/2, 1, by norm_num, by norm_num⟩
  have T : Test b := ⟨b.contDiff, b.hasCompactSupport⟩
  have P : 0 < ∫ y, b y^2 := integral_pos_of_integrable_nonneg_nonzero (x := 0) (b.continuous.pow 2) (T.pow 2).integrable (fun _ => sq_nonneg _) (by rw [b.one_of_mem_closedBall (by simp [b])]; /-> ⊢ 1 ^ 2 ≠ 0 -/ simp)
  have e1 : ∀ᶠ t in 𝓝 (0:ℝ), t^2*(∫ y, gradSq b y) < ε*∫ y, b y^2 := ContinuousAt.eventually_lt (by fun_prop) (by fun_prop) (by simpa using mul_pos p P)
  obtain ⟨t, t0, t1, t2⟩ := (e1.and (gt_mem_nhds (inv_pos.2 r))).exists_gt
  --> t : ℝ;  t0 : 0 < t;  t1 : t ^ 2 * ∫ (y : Space), gradSq (↑b) y < ε * ∫ (y : Space), ↑b y ^ 2
  --> t2 : t < R⁻¹
  obtain ⟨a, ha⟩ := exists_norm_eq Space (show (0:ℝ) ≤ 2 by simp)
  --> a : Space;  ha : ‖a‖ = 2
  have S := similarity₁ (.refl ℝ Space) a t0
  --> S : ∀ (f : Space → ℝ), ∫ (y : Space), f (t • (LinearIsometryEquiv.refl ℝ Space) y + a) = (∫ (y : Space), f y) / t ^ 3 ∧ (Test f → Test fun y => f (t • (LinearIsometryEquiv.refl ℝ Space) y + a)) ∧ ∀ (y : Space), gradSq (fun y => f (t • (LinearIsometryEquiv.refl ℝ Space) y + a)) y = t ^ 2 * gradSq f (t • (LinearIsometryEquiv.refl ℝ Space) y + a)
  refine ⟨_, (S b).2.1 T, ?_, ?_, fun y h => ?_⟩
  --> ⊢ 0 < ∫ (y : Space), ↑b (t • (LinearIsometryEquiv.refl ℝ Space) y + a) ^ 2
  · rw [(S fun y => b y^2).1]; /-> ⊢ 0 < (∫ (y : Space), ↑b y ^ 2) / t ^ 3 -/ positivity
  --> ⊢ ∫ (y : Space), gradSq (fun y => ↑b (t • (LinearIsometryEquiv.refl ℝ Space) y + a)) y ≤ ε * ∫ (y : Space), ↑b (t • (LinearIsometryEquiv.refl ℝ Space) y + a) ^ 2
  · simp only [(S b).2.2, integral_const_mul]; rw [(S fun y => b y^2).1, (S _).1, ← mul_div_assoc, ← mul_div_assoc]; /-> ⊢ (t ^ 2 * ∫ (y : Space), gradSq (↑b) y) / t ^ 3 ≤ (ε * ∫ (y : Space), ↑b y ^ 2) / t ^ 3 -/ gcongr 1
  --> y : Space;  h : ↑b (t • (LinearIsometryEquiv.refl ℝ Space) y + a) ≠ 0
  · have h : ‖t • y+a‖ < 1 := by by_contra! n; /-> n : 1 ≤ ‖t • y + a‖  ⊢ False -/ exact h (b.zero_of_le_dist (by simpa using n))
    have := norm_sub_le (t • y+a) (t • y); simp [norm_smul, abs_of_pos t0] at this
    --> this : ‖a‖ ≤ ‖t • y + a‖ + t * ‖y‖
    rw [← one_div, lt_div_iff₀ r] at t2; /-> t2 : t * R < 1 -/ nlinarith

def rst (c : ℝ) (v : Space → ℝ) (i : Fin N) (u : Config N → ℝ) (x : Config N) : ℝ :=
  ((∑ j, gradSqOf j u x) - gradSqOf i u x)/2 + (pot c v x - v (x i) - ∑ j, 1/‖x i-x j‖)*u x^2
end QM
end
end

-- Module Rem2
section
noncomputable section
namespace QM
open Finset Filter Topology Function
variable {N up : ℕ} {c : ℝ} {v f : Space → ℝ}
def tens (i : Fin (N+1)) (f : Space → ℝ) (w : Config N → ℝ) (x : Config (N+1)) : ℝ := f (x i)*w fun j => x (i.succAbove j)
variable {w : Config N → ℝ}
theorem int_tens (i : Fin (N+1)) (f : Space → ℝ) (w : Config N → ℝ) : ∫ x, tens i f w x = (∫ y, f y)*∫ z, w z := by
  rw [← integral_prod_mul]; /-> ⊢ ∫ (x : Config (N + 1)), tens i f w x = ∫ (z : Space × Config N), f z.1 * w z.2 ∂volume.prod volume -/ exact (volume_preserving_piFinSuccAbove (fun _ => Space) i).integral_comp' (fun p => f p.1*w p.2)
theorem tens_int (i : Fin (N+1)) (a : Integrable f) (b : Integrable w) : Integrable (tens i f w) :=
  (volume_preserving_piFinSuccAbove (fun _ => Space) i).integrable_comp_of_integrable (a.mul_prod b)
def dropL (i : Fin (N+1)) : Config (N+1) →L[ℝ] Config N := .pi fun j => .proj (i.succAbove j)
theorem prop_split (i : Fin (N+1)) : Proper fun x : Config (N+1) => (x i, fun j => x (i.succAbove j)) := by
  refine ⟨.of_lipschitz ((ContinuousLinearMap.proj i).prod (dropL i)).lipschitz, 1, fun x => (pi_norm_le_iff_of_nonneg (by positivity)).2 fun j => ?_⟩
  --> x : Config (N + 1);  j : Fin (N + 1)  ⊢ ‖x j‖ ≤ 1 * (1 + ‖(x i, fun j => x (i.succAbove j))‖)
  rw [one_mul]; apply le_add_of_nonneg_of_le zero_le_one
  --> ⊢ ‖x j‖ ≤ ‖(x i, fun j => x (i.succAbove j))‖
  induction j using i.succAboveCases with
  --> ⊢ ‖x i‖ ≤ ‖(x i, fun j => x (i.succAbove j))‖
  | x => exact le_max_left _ _
  --> j : Fin N  ⊢ ‖x (i.succAbove j)‖ ≤ ‖(x i, fun j => x (i.succAbove j))‖
  | p j => exact le_max_of_le_right (norm_le_pi_norm (fun j => x (i.succAbove j)) j)
@[fun_prop] theorem tens_trial (i : Fin (N+1)) (a : Trial f) (b : Trial w) : Trial (tens i f w) := (a.tensor b).comp (prop_split i)
@[fun_prop] theorem tens_rapid (i : Fin (N+1)) (a : Rapid f) (b : Rapid w) : Rapid (tens i f w) := (a.tensor b).comp (prop_split i)
theorem pd_tens (i : Fin (N+1)) (b : Test w) {x : Config (N+1)} (a : DifferentiableAt ℝ f (x i)) :
    (∀ k, pd (unitOf i k) (tens i f w) x = tens i (pd (unit k) f) w x) ∧ ∀ j k, pd (unitOf (i.succAbove j) k) (tens i f w) x = tens i f (pd (unitOf j k) w) x := by
  have h : HasFDerivAt (tens i f w) _ x := (a.hasFDerivAt.comp x (hasFDerivAt_apply (𝕜 := ℝ) i x)).mul ((b.differentiable _).hasFDerivAt.comp x (dropL i).hasFDerivAt)
  --> h : HasFDerivAt (tens i f w) (f (x i) • (fderiv ℝ w fun j => x (i.succAbove j)) ∘SL dropL i + (w fun j => x (i.succAbove j)) • fderiv ℝ f (x i) ∘SL ContinuousLinearMap.proj i) x
  have e1 (k) : dropL i (unitOf i k) = 0 := by funext j; /-> j : Fin N  ⊢ (dropL i) (unitOf i k) j = 0 j -/ simp [dropL, unitOf]
  have e2 (j k) : dropL i (unitOf (i.succAbove j) k) = unitOf j k := by funext m; /-> m : Fin N  ⊢ (dropL i) (unitOf (i.succAbove j) k) m = unitOf j k m -/ simp [dropL, unitOf, Pi.single_apply]
  have e3 : dropL i x = fun j => x (i.succAbove j) := rfl
  constructor <;> intros <;> simp [pd, h.fderiv, e1, e2, e3, tens] <;> simp [unitOf, mul_comm]
theorem put_ins (i : Fin (N+1)) (x : Config (N+1)) (z) : (Slice.several i.succAbove Fin.succAbove_right_injective).put x z = i.insertNth (x i) z :=
  Slice.several_put_eq _ (by simp) fun j h => by
    --> ⊢ i.insertNth (x i) z j = x j
    induction j using i.succAboveCases with
    --> h : ∀ (a : Fin N), i ≠ i.succAbove a  ⊢ i.insertNth (x i) z i = x i
    | x => simp
    --> j : Fin N;  h : ∀ (a : Fin N), i.succAbove j ≠ i.succAbove a
    --> ⊢ i.insertNth (x i) z (i.succAbove j) = x (i.succAbove j)
    | p j => exact (h j rfl).elim
theorem pos_less (g : Gr up (pot (N := N+1) c v)) (W : Weight v) (neg : ∀ y, v y ≤ 0) (i : Fin (N+1)) (t : Test w)
    (p : ∀ a b : Fin N, a ≠ b → ((i.succAbove a).val < up ↔ (i.succAbove b).val < up) → ∀ x, w (x ∘ Equiv.swap a b) = -w x) : 0 ≤ qq (pot c v) w w := by
  obtain ⟨R, r, hR⟩ := t.2.isBounded.exists_pos_norm_le
  --> R : ℝ;  r : R > 0;  hR : ∀ x ∈ tsupport w, ‖x‖ ≤ R
  have B (z) (h : w z ≠ 0) (j) : ‖z j‖ ≤ R := (norm_le_pi_norm z j).trans (hR _ (subset_tsupport _ h))
  have k (ε : ℝ) (e : 0 < ε) : 0 ≤ qq (pot c v) w w + ε*((N+1/2)*∫ z, w z^2) := by
    have e' := inv_pos.2 e
    --> e' : 0 < ε⁻¹
    obtain ⟨b, tb, b1, b2, b3⟩ := farbump (R+1+ε⁻¹) ε e (by positivity)
    --> b : Space → ℝ;  tb : Test b;  b1 : 0 < ∫ (y : Space), b y ^ 2
    --> b2 : ∫ (y : Space), gradSq b y ≤ ε * ∫ (y : Space), b y ^ 2
    --> b3 : ∀ (y : Space), b y ≠ 0 → R + 1 + ε⁻¹ ≤ ‖y‖
    have T := tens_trial i tb.trial t.trial
    --> T : Trial (tens i b w)
    have h := halfpos g i T R (by
      --> ⊢ ∀ (a b_1 : Fin (N + 1)), a ≠ i → b_1 ≠ i → a ≠ b_1 → (↑a < up ↔ ↑b_1 < up) → ∀ (x : Fin (N + 1) → Space), tens i b w (x ∘ ⇑(Equiv.swap a b_1)) = -tens i b w x
      intro a b ha hb n s x
      --> tb : Test b✝;  b1 : 0 < ∫ (y : Space), b✝ y ^ 2
      --> b2 : ∫ (y : Space), gradSq b✝ y ≤ ε * ∫ (y : Space), b✝ y ^ 2
      --> b3 : ∀ (y : Space), b✝ y ≠ 0 → R + 1 + ε⁻¹ ≤ ‖y‖;  T : Trial (tens i b✝ w);  a b : Fin (N + 1)
      --> ha : a ≠ i;  hb : b ≠ i;  n : a ≠ b;  s : ↑a < up ↔ ↑b < up;  x : Fin (N + 1) → Space
      --> ⊢ tens i b✝ w (x ∘ ⇑(Equiv.swap a b)) = -tens i b✝ w x
      obtain ⟨a, rfl⟩ := Fin.exists_succAbove_eq ha; obtain ⟨b, rfl⟩ := Fin.exists_succAbove_eq hb
      --> a : Fin N;  ha : i.succAbove a ≠ i;  b : Fin N;  hb : i.succAbove b ≠ i
      --> n : i.succAbove a ≠ i.succAbove b;  s : ↑(i.succAbove a) < up ↔ ↑(i.succAbove b) < up
      --> ⊢ tens i b✝ w (x ∘ ⇑(Equiv.swap (i.succAbove a) (i.succAbove b))) = -tens i b✝ w x
      unfold tens; rw [← mul_neg, ← p a b (by simpa using n) s]
      --> ⊢ (b✝ (… i) * w fun j => (x ∘ ⇑(Equiv.swap (i.succAbove a) (i.succAbove b))) (i.succAbove j)) = b✝ (x i) * w ((fun j => x (i.succAbove j)) ∘ ⇑(Equiv.swap a b))
      simp [comp_def, Equiv.swap_apply_of_ne_of_ne ha.symm hb.symm, Fin.succAbove_right_injective.swap_apply]) (by
      --> ⊢ ∀ (x : Config (N + 1)), tens i b w x ≠ 0 → R + 1 ≤ ‖x i‖ ∧ ∀ (j : Fin (N + 1)), j ≠ i → ‖x j‖ ≤ R
      intro x h
      --> x : Config (N + 1);  h : tens i b w x ≠ 0
      refine ⟨by linarith [b3 _ (left_ne_zero_of_mul h)], fun j n => ?_⟩
      --> j : Fin (N + 1);  n : j ≠ i
      obtain ⟨j, rfl⟩ := Fin.exists_succAbove_eq n
      --> j : Fin N;  n : i.succAbove j ≠ i  ⊢ ‖x (i.succAbove j)‖ ≤ R
      exact B _ (right_ne_zero_of_mul h) j)
    --> h : 0 ≤ qq (pot c v) (tens i b w) (tens i b w)
    have i0 := bil_int (pot_w c W) t.trial t.trial
    --> i0 : Integrable (bil (pot c v) w w) volume
    have i1 := tens_int (f := fun y => b y^2) i (by fun_prop) i0
    --> i1 : Integrable (tens i (fun y => b y ^ 2) (bil (pot c v) w w)) volume
    have i2 := tens_int (f := fun y => gradSq b y/2+N*ε*b y^2) (w := fun z => w z^2) i (by fun_prop) (by fun_prop)
    --> i2 : Integrable (tens i (fun y => gradSq b y / 2 + ↑N * ε * b y ^ 2) fun z => w z ^ 2) volume
    have := h.trans (integral_mono (bil_int (pot_w c W) T T) (i1.fun_add i2) fun x => by
      --> x : Config (N + 1)
      --> ⊢ bil (pot c v) (tens i b w) (tens i b w) x ≤ tens i (fun y => b y ^ 2) (bil (pot c v) w w) x + tens i (fun y => gradSq b y / 2 + ↑N * ε * b y ^ 2) (fun z => w z ^ 2) x
      have d := pd_tens i t (tb.differentiable (x i))
      --> d : (∀ (k : Fin 3), pd (unitOf i k) (tens i b w) x = tens i (pd (unit k) b) w x) ∧ ∀ (j : Fin N) (k : Fin 3), pd (unitOf (i.succAbove j) k) (tens i b w) x = tens i b (pd (unitOf j k) w) x
      simp only [bil_self, gradSqOf, tens, pot_ins c v i, Fin.sum_univ_succAbove _ i, d.1, d.2, mul_pow, ← mul_sum, ← sum_mul, gradSq, sub_self, norm_zero]
      have : (v (x i) + ∑ j, 1/‖x i-x (i.succAbove j)‖)*(tens i b w x)^2 ≤ N*ε*(tens i b w x)^2 := by
        by_cases h : tens i b w x = 0
        --> h : tens i b w x = 0
        · simp [h]
        --> h : ¬tens i b w x = 0
        gcongr; refine add_le_of_nonpos_of_le (neg _) ((sum_le_card_nsmul _ _ ε fun j _ => ?_).trans (by simp))
        --> j : Fin N;  x✝ : j ∈ univ  ⊢ 1 / ‖x i - x (i.succAbove j)‖ ≤ ε
        rw [one_div]; apply inv_le_of_inv_le₀ e
        --> ⊢ ε⁻¹ ≤ ‖x i - x (i.succAbove j)‖
        linarith [b3 _ (left_ne_zero_of_mul h), B _ (right_ne_zero_of_mul h) j, norm_sub_norm_le (x i) (x (i.succAbove j))]
      unfold tens at this; simp only [div_zero]; /-> this : … * (b (x i) * w fun j => x (i.succAbove j)) ^ 2 ≤ ↑N * ε * (b (x i) * w fun j => x (i.succAbove j)) ^ 2  ⊢ (long) -/ linarith)
    --> this : 0 ≤ ∫ (x : Config (N + 1)), tens i (fun y => b y ^ 2) (bil (pot c v) w w) x + tens i (fun y => gradSq b y / 2 + ↑N * ε * b y ^ 2) (fun z => w z ^ 2) x
    rw [integral_add i1 i2, int_tens, int_tens] at this; isplit at this
    --> this : 0 ≤ ((∫ (y : Space), b y ^ 2) * ∫ (z : Config N), bil (pot c v) w w z) + ((∫ (a : Space), gradSq b a) / 2 + ↑N * ε * ∫ (y : Space), b y ^ 2) * ∫ (z : Config N), w z ^ 2
    refine nonneg_of_mul_nonneg_right ?_ b1
    --> ⊢ 0 ≤ (∫ (y : Space), b y ^ 2) * (qq (pot c v) w w + ε * ((↑N + 1 / 2) * ∫ (z : Config N), w z ^ 2))
    unfold qq; /-> ⊢ 0 ≤ (∫ (y : Space), b y ^ 2) * ((∫ (x : Config N), bil (pot c v) w w x) + …) -/ linarith [mul_le_mul_of_nonneg_right b2 (show 0 ≤ ∫ z, w z^2 by positivity)]
  exact ge_of_tendsto' (by simpa using (tendsto_one_div_add_atTop_nhds_zero_nat.mul_const ((N+1/2:ℝ)*∫ z, w z^2)).const_add (qq (pot c v) w w)) fun n : ℕ => k (1/(n+1)) (by positivity)
theorem removal (g : Gr up (pot (N := N+1) c v)) (W : Weight v) (neg : ∀ y, v y ≤ 0) (i : Fin (N+1)) (sf : Slow f) (f0 : ∀ y, 0 ≤ f y)
    {u} (t : Trial u) (p : Pauli up u) : 0 ≤ ∫ x, f (x i)*rst c v i u x := by
  wlog ht : Test u generalizing u
  --> this : ∀ {u : (Fin (N + 1) → Space) → ℝ}, Trial u → Pauli up u → Test u → 0 ≤ ∫ (x : Config (N + 1)), f (x i) * rst c v i u x
  --> ht : ¬Test u
  · obtain ⟨F, hF, p⟩ := (smoothable_pauli up).admits t p
    --> F : ℕ → Config (N + 1) → ℝ;  hF : Approximates F u;  p : ∀ (n : ℕ), Pauli up (F n)
    refine ge_of_tendsto' (x := atTop) ?_ fun m => this (hF.test m).trial (p m) (hF.test m)
    --> ⊢ Tendsto (fun m => ∫ (x : Config (N + 1)), f (x i) * rst c v i (F m) x) atTop (𝓝 (∫ (x : Config (N + 1)), f (x i) * rst c v i u x))
    have t := hF.test
    --> t : ∀ (n : ℕ), Test (F n)
    simp (disch := fun_prop) only [rst, mul_add, ← mul_assoc, integral_add, Fin.sum_univ_succAbove (fun j => gradSqOf j _ _) i, add_sub_cancel_left]
    --> ⊢ Tendsto (fun m => (∫ (a : Config (N + 1)), f (a i) * ((∑ i_1, gradSqOf (i.succAbove i_1) (F m) a) / 2)) + ∫ (a : Config (N + 1)), f (a i) * (pot c v a - v (a i) - ∑ j, 1 / ‖a i - a j‖) * F m a ^ 2) atTop (𝓝 ((∫ (a : Config (N + 1)), f (a i) * ((∑ i_1, gradSqOf (i.succAbove i_1) u a) / 2)) + ∫ (a : Config (N + 1)), f (a i) * (pot c v a - v (a i) - ∑ j, 1 / ‖a i - a j‖) * u a ^ 2))
    exact (((Converges.sum _ fun j _ => hF.gradSqOf _).div_const _).integral_mul (by fun_prop)).add (hF.value.sq.integral_mul (by fun_prop))
  --> ht : Test u
  let s := Slice.several i.succAbove Fin.succAbove_right_injective
  rw [← (s.fubini (by unfold rst; fun_prop)).2]
  --> ⊢ 0 ≤ ∫ (x : Config (N + 1)), ∫ (y : Config N), f (s.put x y i) * rst c v i u (s.put x y) ∂s.rest
  refine integral_nonneg fun x => (mul_nonneg (f0 (x i)) (pos_less g W neg i (s.test ht x) fun a b n h z => ?_)).trans_eq ?_
  --> x : Config (N + 1);  a b : Fin N;  n : a ≠ b;  h : ↑(i.succAbove a) < up ↔ ↑(i.succAbove b) < up
  --> z : Fin N → Space  ⊢ u (s.put x (z ∘ ⇑(Equiv.swap a b))) = -u (s.put x z)
  · rw [Slice.several_swap]; /-> ⊢ u ((Slice.several i.succAbove ⋯).put x z ∘ ⇑(Equiv.swap (i.succAbove a) (i.succAbove b))) = -u (s.put x z) -/ exact p _ _ (by simpa using n) h _
  --> x : Config (N + 1)  ⊢ (f (x i) * qq (pot c v) (fun y => u (s.put x y)) fun y => u (s.put x y)) = …
  rw [qq, ← integral_const_mul]; congr 1; ext z
  --> z : Config N
  --> ⊢ f (x i) * bil (pot c v) (fun y => u (s.put x y)) (fun y => u (s.put x y)) z = f (s.put x z i) * rst c v i u (s.put x z)
  have e (j k) : s.embed (unitOf j k) = unitOf (i.succAbove j) k := by simp [s]
  simp only [bil_self, rst, gradSqOf, s.pd_put ht.differentiable, e, pot_ins c v i, Fin.sum_univ_succAbove _ i]
  simp only [s, put_ins, Fin.insertNth_apply_same, Fin.insertNth_apply_succAbove]; ring
end QM
end
end

-- Module Up
section
noncomputable section
namespace QM
open Finset Numerics Filter Topology
open scoped RealInnerProductSpace
def ss (y : Space) := ‖y-nP 0‖^2
@[fun_prop] theorem ss_c : Continuous ss := by unfold ss; /-> ⊢ Continuous fun y => ‖y - nP 0‖ ^ 2 -/ fun_prop
theorem ss_d (y) : HasFDerivAt ss ((2:ℝ) • innerSL ℝ (y-nP 0)) y := (hasFDerivAt_sub_const (nP 0)).norm_sq.congr_fderiv (by ext; /-> ⊢ (2 • (innerSL ℝ) (y - nP 0) ∘SL ContinuousLinearMap.id ℝ Space) x✝ = (2 • (innerSL ℝ) (y - nP 0)) x✝ -/ simp)
def LL (y : Space) : Space →L[ℝ] Space := sv 40 3 (ss y) • .id ℝ Space-(6*sv 40 2 (ss y)) • (innerSL ℝ (y-nP 0)).smulRight (y-nP 0)
theorem LL_a (y v) : LL y v = sv 40 3 (ss y) • v-(6*sv 40 2 (ss y)) • ⟪y-nP 0, v⟫ • (y-nP 0) := rfl
def G0 (y : Space) := GG (y-nP 0)
theorem G0_d (y) : HasFDerivAt G0 (LL y) y := (((sv3 40 _).comp_hasFDerivAt y (ss_d y)).fun_smul (hasFDerivAt_sub_const (nP 0))).congr_fderiv (by
  --> ⊢ (sv 40 3 ∘ ss) y • ContinuousLinearMap.id ℝ Space + ((-3 * sv 40 2 (ss y)) • 2 • (innerSL ℝ) (y - nP 0)).smulRight (y - nP 0) = LL y
  ext1 v; rw [LL_a]; generalize y-nP 0 = z; simp; /-> v z : Space  ⊢ sv 40 3 (ss y) • v + -((3 * sv 40 2 (ss y) * (2 * ⟪z, v⟫)) • z) = sv 40 3 (ss y) • v - (6 * sv 40 2 (ss y)) • ⟪z, v⟫ • z -/ module)
theorem LL_c : Continuous LL := continuous_clm_apply.2 fun v => by simp only [LL_a]; /-> ⊢ Continuous fun x => sv 40 3 (ss x) • v - (6 * sv 40 2 (ss x)) • ⟪x - nP 0, v⟫ • (x - nP 0) -/ fun_prop
theorem bdd0 {E} [NormedAddCommGroup E] {f : Space → E} (c : Continuous f) (z : ∀ y, 7.3 ≤ ss y → f y = 0) : ∃ K, ∀ y, ‖f y‖ ≤ K :=
  c.bounded_above_of_compact_support (.intro (isCompact_closedBall (nP 0) 3) fun y h => z y (by simp [dist_eq_norm] at h; unfold ss; /-> h : 3 < ‖y - nP 0‖  ⊢ 7.3 ≤ ‖y - nP 0‖ ^ 2 -/ nlinarith))
def m0 (y : Space) := sv 42 3 (ss y)+3*sv 40 3 (ss y)-6*(ss y*sv 40 2 (ss y))
def m1 (y : Space) := (2*Cx 0 ‖y-nP 0‖) • innerSL ℝ (y-nP 0)
theorem m0_d (y) : HasFDerivAt m0 (m1 y) y := by
  have := (((sv3 42 _).fun_add ((sv3 40 _).const_mul 3)).fun_sub (((hasDerivAt_id' _).fun_mul (sv2 40 _)).const_mul 6)).comp_hasFDerivAt y (ss_d y)
  --> this : HasFDerivAt ((fun i => sv 42 3 i + 3 * sv 40 3 i - 6 * (i * sv 40 2 i)) ∘ ss) ((-3 * sv 42 2 (ss y) + 3 * (-3 * sv 40 2 (ss y)) - 6 * (1 * sv 40 2 (ss y) + ss y * (-2 * sv 40 1 (ss y)))) • 2 • (innerSL ℝ) (y - nP 0)) y
  refine this.congr_fderiv ?_; rw [smul_smul, m1]; congr 1; simp [Cx, ss]; /-> ⊢ (-(3 * sv 42 2 (‖y - nP 0‖ ^ 2)) + -(3 * (3 * sv 40 2 (‖y - nP 0‖ ^ 2))) - 6 * (sv 40 2 (‖y - nP 0‖ ^ 2) + -(‖y - nP 0‖ ^ 2 * (2 * sv 40 1 (‖y - nP 0‖ ^ 2))))) * 2 = 2 * (12 * (‖y - nP 0‖ ^ 2 * sv 40 1 (‖y - nP 0‖ ^ 2)) - 3 * sv 42 2 (‖y - nP 0‖ ^ 2) - 15 * sv 40 2 (‖y - nP 0‖ ^ 2)) -/ ring
theorem m0_pd (y k) : pd (unit k) m0 y = 2*Cx 0 ‖y-nP 0‖*(y-nP 0) k := by
  rw [pd, (m0_d y).fderiv, m1]; generalize y-nP 0 = z; /-> z : Space  ⊢ ((2 * Cx 0 ‖z‖) • (innerSL ℝ) z) (unit k) = 2 * Cx 0 ‖z‖ * z.ofLp k -/ simp [unit, EuclideanSpace.inner_single_right]
variable {N : ℕ}
theorem m0_di (i : Fin N) (x : Config N) : DifferentiableAt ℝ (fun x : Config N => m0 (x i)) x := (m0_d _).differentiableAt.comp x (differentiableAt_apply i x)
theorem m0_mul {u : Config N → ℝ} {x} (d : DifferentiableAt ℝ u x) (i j k) : pd (unitOf j k) (fun x => m0 (x i)*u x) x = (if i = j then pd (unit k) m0 (x i) else 0)*u x+m0 (x i)*pd (unitOf j k) u x := by
  rw [pd_mul (m0_di i x) d, pd_particle _ _ _ (m0_d _).differentiableAt]
theorem m0_b1 (F : Fn.Facts) {T : ℕ → Config N → ℝ} (b : B1 T) : B1 fun n x => ∑ i, m0 (x i)*T n x := B1.sum _ fun i => by
  --> ⊢ B1 fun n x => m0 (x i) * T n x
  have D : Differentiable ℝ m0 := fun y => (m0_d y).differentiableAt
  have c := D.continuous
  --> c : Continuous m0
  obtain ⟨A, a⟩ := bdd0 c fun y h => by simp [m0, (svZ F h).1, (svZ F h).2]
  --> A : ℝ;  a : ∀ (y : Space), ‖m0 y‖ ≤ A
  obtain ⟨B, hb⟩ := bdd0 (f := m1) (by unfold m1; fun_prop) fun y (h : _ ≤ ‖_‖^2) => by simp [m1, Cx, (svZ F h).1, (svZ F h).2]
  --> B : ℝ;  hb : ∀ (y : Space), ‖m1 y‖ ≤ B
  have tm : Tempered m0 := .of_fderiv D (A+B) 0 fun y => by rw [(m0_d y).fderiv, pow_zero, mul_one]; /-> y : Space  ⊢ ‖m0 y‖ + ‖m1 y‖ ≤ A + B -/ exact add_le_add (a y) (hb y)
  have t (n) : Trial fun x => m0 (x i)*T n x := by have := b.t n; /-> this : Trial (T n) -/ fun_prop
  have me : Measurable fun x : Config N => m0 (x i) := c.measurable.comp (measurable_pi_apply i)
  refine ⟨t, b.v.mul me A fun _ => a _, fun j k => ?_⟩
  --> j : Fin N;  k : Fin 3  ⊢ Bo fun n => pd (unitOf j k) fun x => m0 (x i) * T n x
  refine ((b.v.mul (M := fun x => if i = j then pd (unit k) m0 (x i) else 0) ?_ B fun x => ?_).add ((b.d j k).mul me A fun _ => a _)).ae (fun n => .pd (t n) _) fun n => (b.t n).ae_differentiableAt.mono fun x d => m0_mul d _ _ _
  --> ⊢ Measurable fun x => if i = j then pd (unit k) m0 (x i) else 0
  · simp only [m0_pd]; /-> ⊢ Measurable fun x => if i = j then 2 * Cx 0 ‖x i - nP 0‖ * (x i - nP 0).ofLp k else 0 -/ split_ifs <;> fun_prop
  --> x : Config N  ⊢ |if i = j then pd (unit k) m0 (x i) else 0| ≤ B
  · split_ifs
    --> h✝ : i = j  ⊢ |pd (unit k) m0 (x i)| ≤ B
    · rw [pd, (m0_d _).fderiv]; /-> ⊢ |(m1 (x i)) (unit k)| ≤ B -/ exact ((m1 _).unit_le_opNorm _ (by simp [unit])).trans (hb _)
    --> h✝ : ¬i = j  ⊢ |0| ≤ B
    · simpa using (norm_nonneg _).trans (hb 0)
def D1 (y : Space) := ∑ a ∈ range 5, -nZ a*(⟪y-nP a, G0 y⟫/‖y-nP a‖^3)
def DD (x : Config N) := ∑ i, D1 (x i)+∑ i, ∑ j ∈ Iio i, 1*(⟪x i-x j, G0 (x i)-G0 (x j)⟫/‖x i-x j‖^3)
theorem mildc {A B : Config N → Space} (s : Energy.Separation A) (c K : ℝ) (b : ∀ x, ‖B x‖ ≤ K*‖A x‖) (p : Continuous A) (q : Continuous B) : Mild fun x => c*(⟪A x, B x⟫/‖A x‖^3) :=
  ((s.mild K).mono ((p.inner q).measurable.div (p.norm.pow 3).measurable).aestronglyMeasurable fun x => by
    --> ⊢ |((fun t => ⟪A t, B t⟫) / (fun x => ‖A x‖) ^ 3) x| ≤ |K / ‖A x‖|
    change |⟪A x, B x⟫/‖A x‖^3| ≤ _
    --> ⊢ |⟪A x, B x⟫ / ‖A x‖ ^ 3| ≤ |K / ‖A x‖|
    grw [abs_div, abs_real_inner_le_norm, b, ← le_abs_self (K/_)]
    --> ⊢ ‖A x‖ * (K * ‖A x‖) / |‖A x‖ ^ 3| ≤ K / ‖A x‖
    by_cases h : ‖A x‖ = 0; /-> h : ‖A x‖ = 0 -/ simp [h]
    --> h : ¬‖A x‖ = 0
    rw [abs_pow, abs_norm]; field_simp; rfl).const_mul c
theorem DD_low (F : Fn.Facts) (C : Co.Facts) {K} (b : ∀ y, ‖LL y‖ ≤ K) (c) : Mild (DD (N := N)) ∧ Low (N := N) G0 (pot c vn) DD := by
  have l (x y) : ‖G0 x-G0 y‖ ≤ K*‖x-y‖ := convex_univ.norm_image_sub_le_of_norm_hasFDerivWithin_le (fun y _ => (G0_d y).hasFDerivWithinAt) (fun y _ => b y) trivial trivial
  have cg : Continuous G0 := continuous_iff_continuousAt.2 fun y => (G0_d y).continuousAt
  have z (a) (m : a < 5) (y) : ‖G0 y‖ ≤ K*‖y-nP a‖ := by
    have : G0 (nP a) = 0 := by
      rcases a with _ | a; /-> m : 0 < 5  ⊢ G0 (nP 0) = 0 -/ simp [G0, GG]
      --> m : a + 1 < 5  ⊢ G0 (nP (a + 1)) = 0
      rw [G0, GG, ← nD_eq, (svZ F (by nlinarith [C.2.2.1 a (by omega)])).1 _ (by simp), zero_smul]
    simpa [this] using l y (nP a)
  constructor
  --> ⊢ Mild DD
  · refine .add (.sum _ fun i => ?_) (.sum _ fun i => .sum _ fun j => mildc (Energy.pair i j) _ K (fun x => l _ _) (by fun_prop) (by fun_prop))
    --> i : Fin N  ⊢ Mild fun x => D1 (x i)
    simp only [D1, sum_range]; /-> ⊢ Mild fun x => ∑ i_1, -nZ ↑i_1 * (⟪x i - nP ↑i_1, G0 (x i)⟫ / ‖x i - nP ↑i_1‖ ^ 3) -/ exact .sum _ fun a => mildc (Energy.nucleus i _) _ K (fun x => z a a.2 _) (by fun_prop) (by fun_prop)
  --> ⊢ Low G0 (pot c vn) DD
  refine (((Low.const c).add (.sum univ fun i _ => .sum (range 5) fun a m => Low.coul (Energy.nucleus i (nP a)) (-nZ a) K (fun x => z a (mem_range.1 m) (x i)) fun t x => by module)).add
    (.sum univ fun i _ => .sum (Iio i) fun j _ => Low.coul (Energy.pair i j) 1 K (fun x => l (x i) (x j)) fun t x => by module)).mono (fun x => ?_) (.of_forall fun x => by rw [zero_add]; /-> x : Config N  ⊢ DD x ≤ ∑ i, ∑ i_1 ∈ range 5, -nZ i_1 * (⟪x i - nP i_1, G0 (x i)⟫ / ‖x i - nP i_1‖ ^ 3) + ∑ i, ∑ i_1 < i, 1 * (⟪x i - x i_1, G0 (x i) - G0 (x i_1)⟫ / ‖x i - x i_1‖ ^ 3) -/ rfl)
  --> x : Config N
  --> ⊢ pot c vn x = c + ∑ i, ∑ i_1 ∈ range 5, -nZ i_1 / ‖x i - nP i_1‖ + ∑ i, ∑ i_1 < i, 1 / ‖x i - x i_1‖
  simp [pot_I, vn, Vee, neg_div]
theorem one_ok (F : Fn.Facts) (P : Pr.Facts) (C : Co.Facts) (y : Space) (p : 0 < ‖y-nP 0‖) :
    U0 ‖y-nP 0‖/‖y-nP 0‖+|bz| * (om ‖y-nP 0‖/‖y-nP 0‖) ≤ D1 y+sv 42 3 (ss y)*vn y+(25*pv ‖y-nP 0‖-∑ m ∈ range 12, (ev m ‖y-nP 0‖*et m+ev m ‖y-nP 0‖^2/2)) := by
  have k (a) (m : a ∈ range 4) : nZ (a+1)*(⟪y-nP (a+1), G0 y⟫/‖y-nP (a+1)‖^3)+sv 42 3 (ss y)*(nZ (a+1)/‖y-nP (a+1)‖) ≤
      ‖y-nP 0‖*|sv 40 3 (ss y)| * (nZ (a+1)/max (nD (a+1) 0-‖y-nP 0‖) 0.1^2)+sv 42 3 (ss y)*(nZ (a+1)/max (nD (a+1) 0-‖y-nP 0‖) 0.1^1) := by
    unfold ss
    --> ⊢ … + sv 42 3 (‖y - nP 0‖ ^ 2) * (nZ (a + 1) / ‖y - nP (a + 1)‖) ≤ ‖y - nP 0‖ * |sv 40 3 (‖y - nP 0‖ ^ 2)| * … + sv 42 3 (‖y - nP 0‖ ^ 2) * …
    rcases le_total 7.3 (‖y-nP 0‖^2) with h | h
    --> h : 7.3 ≤ ‖y - nP 0‖ ^ 2
    · simp [G0, GG, (svZ F h).1, (svZ F h).2]
    --> h : ‖y - nP 0‖ ^ 2 ≤ 7.3
    have t := norm_sub_le_norm_sub_add_norm_sub (nP (a+1)) y (nP 0); rw [← nD_eq, norm_sub_rev _ y] at t
    --> t : nD (a + 1) 0 ≤ ‖y - nP (a + 1)‖ + ‖y - nP 0‖
    have d : max (nD (a+1) 0-‖y-nP 0‖) 0.1 ≤ ‖y-nP (a+1)‖ := max_le (by linarith) (by nlinarith [C.2.2.1 a (mem_range.1 m)])
    have q : 0 < ‖y-nP (a+1)‖ := lt_of_lt_of_le (by positivity) d
    have := nZ0 (a+1); have := f_pos F P p.le
    --> this✝ : 0 ≤ nZ (a + 1);  this : 0 ≤ sv 42 3 (‖y - nP 0‖ ^ 2)
    refine add_le_add (le_trans (b := ‖y-nP 0‖*|sv 40 3 (‖y-nP 0‖^2)| * (nZ (a+1)/‖y-nP (a+1)‖^2)) ?_ (by gcongr)) (by rw [pow_one]; /-> ⊢ … ≤ sv 42 3 (‖y - nP 0‖ ^ 2) * (nZ (a + 1) / max (nD (a + 1) 0 - ‖y - nP 0‖) 0.1) -/ gcongr)
    --> ⊢ … ≤ … * (nZ (a + 1) / ‖y - nP (a + 1)‖ ^ 2)
    grw [real_inner_le_norm]; rw [G0, GG, norm_smul, Real.norm_eq_abs]; apply le_of_eq; /-> ⊢ nZ (a + 1) * (‖y - nP (a + 1)‖ * (|sv 40 3 (‖y - nP 0‖ ^ 2)| * ‖y - nP 0‖) / ‖y - nP (a + 1)‖ ^ 3) = … -/ field_simp
  have k := sum_le_sum k
  --> k : ∑ i ∈ range 4, (nZ (i + 1) * (⟪y - nP (i + 1), G0 y⟫ / ‖y - nP (i + 1)‖ ^ 3) + sv 42 3 (ss y) * (nZ (i + 1) / ‖y - nP (i + 1)‖)) ≤ ∑ i ∈ range 4, (‖y - nP 0‖ * |sv 40 3 (ss y)| * (nZ (i + 1) / max (nD (i + 1) 0 - ‖y - nP 0‖) 0.1 ^ 2) + sv 42 3 (ss y) * (nZ (i + 1) / max (nD (i + 1) 0 - ‖y - nP 0‖) 0.1 ^ 1))
  simp only [sum_add_distrib, ← mul_sum, ss] at k; rw [← Ot, ← Ot] at k
  --> k : ∑ x ∈ range 4, nZ (x + 1) * (⟪y - nP (x + 1), G0 y⟫ / ‖y - nP (x + 1)‖ ^ 3) + sv 42 3 (‖y - nP 0‖ ^ 2) * ∑ i ∈ range 4, nZ (i + 1) / ‖y - nP (i + 1)‖ ≤ ‖y - nP 0‖ * |sv 40 3 (‖y - nP 0‖ ^ 2)| * Ot 2 ‖y - nP 0‖ + sv 42 3 (‖y - nP 0‖ ^ 2) * Ot 1 ‖y - nP 0‖
  have e : ⟪y-nP 0, G0 y⟫/‖y-nP 0‖^3 = sv 40 3 (‖y-nP 0‖^2)/‖y-nP 0‖ := by rw [G0, GG, inner_smul_right, real_inner_self_eq_norm_sq]; /-> ⊢ sv 40 3 (‖y - nP 0‖ ^ 2) * ‖y - nP 0‖ ^ 2 / ‖y - nP 0‖ ^ 3 = sv 40 3 (‖y - nP 0‖ ^ 2) / ‖y - nP 0‖ -/ field_simp
  rw [U0, add_div, mul_div_cancel_left₀ _ p.ne', D1, vn, sum_range_succ' _ 4, sum_range_succ' _ 4, e]
  simp only [neg_mul, sum_neg_distrib, nZz, ss]; linear_combination k
def WW (x : Config N) := ∑ i, om ‖x i-nP 0‖/‖x i-nP 0‖
theorem many_ok (F : Fn.Facts) (P : Pr.Facts) (C : Co.Facts) : ∀ᵐ x : Config 26, ∑ i, U0 ‖x i-nP 0‖/‖x i-nP 0‖+|bz| * WW x ≤
    DD x+∑ i, sv 42 3 (ss (x i))*(vn (x i)+∑ j, 1/‖x i-x j‖)+eta 0*Vee x+∑ m ∈ range 12, et m^2/2 := by
  filter_upwards [ae_distinct, ae_off] with x d o
  --> x : Config 26;  d : ∀ (i j : Fin 26), i ≠ j → x i ≠ x j;  o : ∀ (i : Fin 26) (a : ℕ), 0 < ‖x i - nP a‖
  have a := sum_le_sum (s := univ) fun i _ => one_ok F P C (x i) (o i 0)
  --> a : ∑ i, (U0 ‖x i - nP 0‖ / ‖x i - nP 0‖ + |bz| * (om ‖x i - nP 0‖ / ‖x i - nP 0‖)) ≤ ∑ i, (D1 (x i) + sv 42 3 (ss (x i)) * vn (x i) + (25 * pv ‖x i - nP 0‖ - ∑ m ∈ range 12, (ev m ‖x i - nP 0‖ * et m + ev m ‖x i - nP 0‖ ^ 2 / 2)))
  have b := sum_le_sum (s := univ) fun i _ => sum_le_sum (s := Iio i) fun j m => pair_ok F P (x i-nP 0) (x j-nP 0) (by simpa using d i j (mem_Iio.1 m).ne')
  --> b : ∑ i, ∑ i_1 < i, (kap ‖x i - nP 0‖ ‖x i_1 - nP 0‖ - (eta 0 + sv 42 3 (‖x i - nP 0‖ ^ 2) + sv 42 3 (‖x i_1 - nP 0‖ ^ 2)) / ‖x i - nP 0 - (x i_1 - nP 0)‖) ≤ ∑ i, ∑ i_1 < i, ⟪x i - nP 0 - (x i_1 - nP 0), GG (x i - nP 0) - GG (x i_1 - nP 0)⟫ / ‖x i - nP 0 - (x i_1 - nP 0)‖ ^ 3
  simp only [sub_sub_sub_cancel_right] at b
  --> b : ∑ x_1, ∑ x_2 < x_1, (kap ‖x x_1 - nP 0‖ ‖x x_2 - nP 0‖ - (eta 0 + sv 42 3 (‖x x_1 - nP 0‖ ^ 2) + sv 42 3 (‖x x_2 - nP 0‖ ^ 2)) / ‖x x_1 - x x_2‖) ≤ ∑ x_1, ∑ x_2 < x_1, ⟪x x_1 - x x_2, GG (x x_1 - nP 0) - GG (x x_2 - nP 0)⟫ / ‖x x_1 - x x_2‖ ^ 3
  simp only [DD, WW, Vee, G0, ss, one_mul] at a ⊢
  --> a : … ≤ ∑ i, (D1 (x i) + sv 42 3 (‖x i - nP 0‖ ^ 2) * vn (x i) + …)
  --> ⊢ ∑ i, U0 ‖x i - nP 0‖ / ‖x i - nP 0‖ + |bz| * ∑ i, om ‖x i - nP 0‖ / ‖x i - nP 0‖ ≤ ∑ i, D1 (x i) + ∑ x_1, ∑ j < x_1, ⟪x x_1 - x j, GG (x x_1 - nP 0) - GG (x j - nP 0)⟫ / ‖x x_1 - x j‖ ^ 3 + ∑ i, sv 42 3 (‖x i - nP 0‖ ^ 2) * (vn (x i) + ∑ j, 1 / ‖x i - x j‖) + eta 0 * ∑ i, ∑ j < i, 1 / ‖x i - x j‖ + ∑ m ∈ range 12, et m ^ 2 / 2
  obtain ⟨r, hr⟩ : ∃ r : Fin 26 → ℝ, ∀ i, ‖x i-nP 0‖ = r i := ⟨_, fun _ => rfl⟩
  simp only [hr] at a b ⊢
  --> a : ∑ x, (U0 (r x) / r x + |bz| * (om (r x) / r x)) ≤ ∑ x_1, (D1 (x x_1) + sv 42 3 (r x_1 ^ 2) * vn (x x_1) + (25 * pv (r x_1) - ∑ x ∈ range 12, (ev x (r x_1) * et x + ev x (r x_1) ^ 2 / 2)))
  --> b : ∑ x_1, ∑ x_2 < x_1, (kap (r x_1) (r x_2) - (eta 0 + sv 42 3 (r x_1 ^ 2) + sv 42 3 (r x_2 ^ 2)) / ‖x x_1 - x x_2‖) ≤ …
  --> ⊢ ∑ x, U0 (r x) / r x + |bz| * ∑ x, om (r x) / r x ≤ … + ∑ x_1, sv 42 3 (r x_1 ^ 2) * (vn (x x_1) + ∑ j, 1 / ‖x x_1 - x j‖) + … + ∑ m ∈ range 12, et m ^ 2 / 2
  have c := pairsum (fun i j => sv 42 3 (r i^2)*(1/‖x i-x j‖)+sv 42 3 (r j^2)*(1/‖x i-x j‖)) fun i j => by rw [norm_sub_rev, add_comm]
  --> c : ∑ i, ∑ j, (sv 42 3 (r i ^ 2) * (1 / ‖x i - x j‖) + sv 42 3 (r j ^ 2) * (1 / ‖x i - x j‖)) = 2 * ∑ i, ∑ j < i, (sv 42 3 (r i ^ 2) * (1 / ‖x i - x j‖) + sv 42 3 (r j ^ 2) * (1 / ‖x i - x j‖)) + ∑ i, (sv 42 3 (r i ^ 2) * (1 / ‖x i - x i‖) + sv 42 3 (r i ^ 2) * (1 / ‖x i - x i‖))
  have c' : ∑ i, ∑ j, sv 42 3 (r j^2)*(1/‖x i-x j‖) = ∑ i, ∑ j, sv 42 3 (r i^2)*(1/‖x i-x j‖) := by rw [sum_comm]; /-> ⊢ ∑ y, ∑ x_1, sv 42 3 (r y ^ 2) * (1 / ‖x x_1 - x y‖) = ∑ i, ∑ j, sv 42 3 (r i ^ 2) * (1 / ‖x i - x j‖) -/ simp only [norm_sub_rev]
  have e := pairsum (fun i j => pv (r i)+pv (r j)) fun _ _ => add_comm _ _
  --> e : ∑ i, ∑ j, (pv (r i) + pv (r j)) = 2 * ∑ i, ∑ j < i, (pv (r i) + pv (r j)) + ∑ i, (pv (r i) + pv (r i))
  have f : ∑ i, ∑ j ∈ Iio i, (eta 0+sv 42 3 (r i^2)+sv 42 3 (r j^2))/‖x i-x j‖ = ∑ i, ∑ j ∈ Iio i, (eta 0*(1/‖x i-x j‖)+sv 42 3 (r i^2)*(1/‖x i-x j‖)+sv 42 3 (r j^2)*(1/‖x i-x j‖)) :=
    sum_congr rfl fun _ _ => sum_congr rfl fun _ _ => by ring
  have g := sum_nonneg (s := range 12) (f := fun m => ∑ i, (∑ j ∈ Iio i, ev m (r i)*ev m (r j)+(ev m (r i)*et m+ev m (r i)^2/2))+et m^2/2) fun m _ => by
    --> m : ℕ;  x✝ : m ∈ range 12
    --> ⊢ 0 ≤ ∑ i, (∑ j < i, ev m (r i) * ev m (r j) + (ev m (r i) * et m + ev m (r i) ^ 2 / 2)) + et m ^ 2 / 2
    have := pairsum (fun i j => ev m (r i)*ev m (r j)) fun _ _ => mul_comm _ _
    --> this : ∑ i, ∑ j, ev m (r i) * ev m (r j) = 2 * ∑ i, ∑ j < i, ev m (r i) * ev m (r j) + ∑ i, ev m (r i) * ev m (r i)
    rw [← sum_mul_sum] at this
    --> this : (∑ i, ev m (r i)) * ∑ j, ev m (r j) = 2 * ∑ i, ∑ j < i, ev m (r i) * ev m (r j) + ∑ i, ev m (r i) * ev m (r i)
    simp only [sum_add_distrib, ← sum_mul, ← sum_div, sq]; /-> ⊢ 0 ≤ ∑ x, ∑ j < x, ev m (r x) * ev m (r j) + ((∑ i, ev m (r i)) * et m + (∑ i, ev m (r i) * ev m (r i)) / 2) + et m * et m / 2 -/ linarith only [this, sq_nonneg (∑ i, ev m (r i)+et m)]
  --> g : 0 ≤ ∑ i ∈ range 12, (∑ i_1, (∑ j < i_1, ev i (r i_1) * ev i (r j) + (ev i (r i_1) * et i + ev i (r i_1) ^ 2 / 2)) + et i ^ 2 / 2)
  simp only [sum_add_distrib, sum_comm (s := range 12)] at g
  --> g : 0 ≤ ∑ x, ∑ y < x, ∑ x_1 ∈ range 12, ev x_1 (r x) * ev x_1 (r y) + (∑ y, ∑ x ∈ range 12, ev x (r y) * et x + ∑ y, ∑ x ∈ range 12, ev x (r y) ^ 2 / 2) + ∑ x ∈ range 12, et x ^ 2 / 2
  simp only [sum_add_distrib, sum_sub_distrib, kap, mul_add, ← mul_sum, sum_const, card_fin, nsmul_eq_mul, sub_self, norm_zero, div_zero, mul_zero] at a b c c' e f g ⊢
  --> a : ∑ x, U0 (r x) / r x + |bz| * ∑ i, om (r i) / r i ≤ ∑ x_1, D1 (x x_1) + ∑ x_1, sv 42 3 (r x_1 ^ 2) * vn (x x_1) + (25 * ∑ i, pv (r i) - (∑ x, ∑ x_1 ∈ range 12, ev x_1 (r x) * et x_1 + ∑ x, ∑ x_1 ∈ range 12, ev x_1 (r x) ^ 2 / 2))
  --> b : ∑ x, ↑(#(Iio x)) * pv (r x) + ∑ x, ∑ x < x, pv (r x) + ∑ x, ∑ x_1 < x, ∑ m ∈ range 12, ev m (r x) * ev m (r x_1) - ∑ x_1, ∑ x_2 < x_1, … ≤ …
  --> c : ∑ x_1, sv 42 3 (r x_1 ^ 2) * ∑ i, 1 / ‖x x_1 - x i‖ + ∑ x_1, ∑ x_2, sv 42 3 (r x_2 ^ 2) * (1 / ‖x x_1 - x x_2‖) = 2 * ∑ x_1, sv 42 3 (r x_1 ^ 2) * ∑ i < x_1, 1 / ‖x x_1 - x i‖ + 2 * ∑ x_1, ∑ x_2 < x_1, sv 42 3 (r x_2 ^ 2) * (1 / ‖x x_1 - x x_2‖) + (0 + 0)
  --> c' : ∑ i, ∑ j, sv 42 3 (r j ^ 2) * (1 / ‖x i - x j‖) = ∑ x_1, sv 42 3 (r x_1 ^ 2) * ∑ i, 1 / ‖x x_1 - x i‖
  --> e : ↑26 * ∑ x, pv (r x) + ↑26 * ∑ x, pv (r x) = 2 * ∑ x, ↑(#(Iio x)) * pv (r x) + 2 * ∑ x, ∑ x < x, pv (r x) + (∑ x, pv (r x) + ∑ x, pv (r x))
  --> f : … = eta 0 * ∑ i, ∑ i_1 < i, 1 / ‖x i - x i_1‖ + ∑ x_1, sv 42 3 (r x_1 ^ 2) * ∑ i < x_1, 1 / ‖x x_1 - x i‖ + ∑ x_1, ∑ x_2 < x_1, sv 42 3 (r x_2 ^ 2) * (1 / ‖x x_1 - x x_2‖)
  --> ⊢ … ≤ … + (∑ x_1, sv 42 3 (r x_1 ^ 2) * vn (x x_1) + ∑ x_1, sv 42 3 (r x_1 ^ 2) * ∑ j, 1 / ‖x x_1 - x j‖) + … + ∑ m ∈ range 12, et m ^ 2 / 2
  push_cast at e; /-> e : 26 * ∑ x, pv (r x) + 26 * ∑ x, pv (r x) = … -/ linarith only [a, b, c, c', e, f, g]
theorem vir_id {u : Config 26 → ℝ} {x} (d : DifferentiableAt ℝ u x) (c) :
    vir LL (pot c vn) DD u x+bil (pot c vn) u (fun x => ∑ i, m0 (x i)*u x) x = ∑ i, sv 42 3 (ss (x i))*rst c vn i u x+∑ i, dx (Ax 0) (Bx 0) (Cx 0) (Ux 0) (nP 0) u i x+
      (DD x+∑ i, sv 42 3 (ss (x i))*(vn (x i)+∑ j, 1/‖x i-x j‖)-∑ i, U0 ‖x i-nP 0‖/‖x i-nP 0‖)*u x^2 := by
  have a : bil (pot c vn) u (fun x => ∑ i, m0 (x i)*u x) x = (∑ i, m0 (x i))*bil (pot c vn) u u x+(∑ i, ∑ k, pd (unitOf i k) u x*(pd (unit k) m0 (x i)*u x))/2 := by
    have e (v) := pd_sum (v := v) univ fun i _ => (m0_di i x).fun_mul d
    --> e : ∀ (v : Config 26), pd v (fun y => ∑ i, m0 (y i) * u y) x = ∑ i, pd v (fun i_1 => m0 (i_1 i) * u i_1) x
    simp only [bil, e, m0_mul d]
    --> ⊢ (∑ x_1, ∑ x_2, pd (unitOf x_1 x_2) u x * ∑ x_3, ((if x_3 = x_1 then pd (unit x_2) m0 (x x_3) else 0) * u x + m0 (x x_3) * pd (unitOf x_1 x_2) u x)) / 2 + pot c vn x * (u x * ∑ i, m0 (x i) * u x) = (∑ i, m0 (x i)) * ((∑ i, ∑ k, pd (unitOf i k) u x * pd (unitOf i k) u x) / 2 + pot c vn x * (u x * u x)) + …
    simp only [sum_add_distrib, ← sum_mul, sum_ite_eq', mem_univ, if_true, mul_add, mul_left_comm _ (∑ i, m0 (x i)), ← mul_sum]; /-> ⊢ (∑ x_1, ∑ x_2, pd (unitOf x_1 x_2) u x * (pd (unit x_2) m0 (x x_1) * u x) + (∑ i, m0 (x i)) * ∑ i, ∑ i_1, pd (unitOf i i_1) u x * pd (unitOf i i_1) u x) / 2 + (∑ i, m0 (x i)) * (pot c vn x * (u x * u x)) = (∑ i, m0 (x i)) * (… / 2) + (∑ i, m0 (x i)) * (pot c vn x * (u x * u x)) + … -/ ring
  have b (i) : rst c vn i u x = bil (pot c vn) u u x-gradSqOf i u x/2-(vn (x i)+∑ j, 1/‖x i-x j‖)*u x^2 := by rw [rst, bil_self]; /-> ⊢ (∑ j, gradSqOf j u x - gradSqOf i u x) / 2 + (pot c vn x - vn (x i) - ∑ j, 1 / ‖x i - x j‖) * u x ^ 2 = (∑ i, gradSqOf i u x) / 2 + pot c vn x * u x ^ 2 - gradSqOf i u x / 2 - … -/ ring
  rw [a, vir]; simp only [b]; generalize bil (pot c vn) u u x = B
  --> B : ℝ
  --> ⊢ ∑ i, ⟪gv i u x, (LL (x i)) (gv i u x)⟫ + DD x * u x ^ 2 - (∑ x_1, ∑ x_2, ((LL (x x_1)) (unit x_2)).ofLp x_2) * B + ((∑ i, m0 (x i)) * B + (∑ i, ∑ k, pd (unitOf i k) u x * (pd (unit k) m0 (x i) * u x)) / 2) = ∑ x_1, sv 42 3 (ss (x x_1)) * (B - gradSqOf x_1 u x / 2 - (vn (x x_1) + ∑ j, 1 / ‖x x_1 - x j‖) * u x ^ 2) + … + …
  have k (i) : ⟪gv i u x, LL (x i) (gv i u x)⟫-(∑ k, LL (x i) (unit k) k)*B+m0 (x i)*B+(∑ k, pd (unitOf i k) u x*(pd (unit k) m0 (x i)*u x))/2 =
      sv 42 3 (ss (x i))*(B-gradSqOf i u x/2-(vn (x i)+∑ j, 1/‖x i-x j‖)*u x^2)+dx (Ax 0) (Bx 0) (Cx 0) (Ux 0) (nP 0) u i x+(sv 42 3 (ss (x i))*(vn (x i)+∑ j, 1/‖x i-x j‖)-U0 ‖x i-nP 0‖/‖x i-nP 0‖)*u x^2 := by
    simp only [LL_a, m0_pd, m0, ss, dx, dn, Ax, Bx, Ux, if_true, gradSqOf]
    generalize x i-nP 0 = z, ∑ j, 1/‖x i-x j‖ = S
    --> z : Space;  S : ℝ  ⊢ (long)
    have n := EuclideanSpace.real_norm_sq_eq z
    --> n : ‖z‖ ^ 2 = ∑ i, z.ofLp i ^ 2  ⊢ (long)
    simp [inner3, Fin.sum_univ_three, gv, unit] at n ⊢
    --> n : ‖z‖ ^ 2 = z.ofLp 0 ^ 2 + z.ofLp 1 ^ 2 + z.ofLp 2 ^ 2  ⊢ (long)
    linear_combination (-6*sv 40 2 (‖z‖^2)*B)*n
  have k := sum_congr (s₁ := univ) rfl fun i _ => k i
  --> k : ∑ i, (… + …) = ∑ i, (… + …)
  simp only [sum_add_distrib, sum_sub_distrib, ← sum_mul, ← sum_div] at k; linarith only [k]
@[fun_prop] theorem WW_w : Weight (WW (N := N)) := by unfold WW; /-> ⊢ Weight fun x => ∑ i, om ‖x i - nP 0‖ / ‖x i - nP 0‖ -/ fun_prop
theorem upper (F : Fn.Facts) (P : Pr.Facts) (O : Ons.Facts) (C : Co.Facts) (h : One.Facts) {c Δ} (g : Gr 13 (pot (N := 26) c vn))
    (H : ∀ u : Config 26 → ℝ, Trial u → Pauli 13 u → Δ*∫ x, u x^2 ≤ qq (pot c vn) u u+13*∫ x, WW x*u x^2) :
    |bz| * Δ/13 ≤ -c+(KO 0+∑ a ∈ range 5, TR (5*0+a))+∑ m ∈ range 12, et m^2/2 := by
  obtain ⟨K, b⟩ := bdd0 LL_c fun y h => by ext1 v; /-> y : Space;  h : 7.3 ≤ ss y;  v : Space  ⊢ (LL y) v = 0 v -/ simp [LL_a, (svZ F h).1]
  --> K : ℝ;  b : ∀ (y : Space), ‖LL y‖ ≤ K
  obtain ⟨mD, lo⟩ := DD_low (N := 26) F C b c
  --> mD : Mild DD;  lo : Low G0 (pot c vn) DD
  obtain ⟨T, nr, v⟩ := virial g mD lo G0_d LL_c b fun y a b => by
    --> y a b : Space  ⊢ ⟪(LL y) a, b⟫ = ⟪a, (LL y) b⟫
    simp only [LL_a]; generalize y-nP 0 = z; simp only [inner_sub_left, inner_sub_right, real_inner_smul_left, inner_smul_right, real_inner_comm z a]; /-> z : Space  ⊢ sv 40 3 (ss y) * ⟪a, b⟫ - 6 * sv 40 2 (ss y) * (⟪z, a⟫ * ⟪z, b⟫) = sv 40 3 (ss y) * ⟪a, b⟫ - 6 * sv 40 2 (ss y) * (⟪z, b⟫ * ⟪z, a⟫) -/ ring
  --> T : ℕ → Config 26 → ℝ;  nr : Near 13 (pot c vn) T
  --> v : ∀ (n : ℕ), 1 / 2 ≤ ∫ (x : Config 26), T n x ^ 2 ∧ Integrable (vir LL (pot c vn) DD (T n)) volume ∧ ∫ (x : Config 26), vir LL (pot c vn) DD (T n) x ≤ 1 / (↑n + 1)
  have B := m0_b1 F (nr.b1 g.mild)
  --> B : B1 fun n x => ∑ i, m0 (x i) * T n x
  have S := nr.stat g B fun n i j a b x => by
    --> n : ℕ;  i j : Fin 26;  a : i ≠ j;  b : ↑i < 13 ↔ ↑j < 13;  x : Fin 26 → Space
    --> ⊢ ∑ i_1, m0 ((x ∘ ⇑(Equiv.swap i j)) i_1) * T n (x ∘ ⇑(Equiv.swap i j)) = -∑ i, m0 (x i) * T n x
    simp only [nr.p n i j a b, ← sum_mul, Function.comp, Equiv.sum_comp (Equiv.swap i j) fun i => m0 (x i)]; /-> ⊢ (∑ i, m0 (x i)) * -T n x = -((∑ i, m0 (x i)) * T n x) -/ ring
  --> S : Tendsto (fun n => qq (pot c vn) (T n) fun x => ∑ i, m0 (x i) * T n x) atTop (𝓝 0)
  by_contra! n
  --> n : -c + (KO 0 + ∑ a ∈ range 5, TR (5 * 0 + a)) + ∑ m ∈ range 12, et m ^ 2 / 2 < |bz| * Δ / 13
  --> ⊢ False
  have L := (nr.q.const_mul (1+|bz|/13)).add (S.add tendsto_one_div_add_atTop_nhds_zero_nat)
  --> L : Tendsto (fun x => (1 + |bz| / 13) * qq (pot c vn) (T x) (T x) + ((qq (pot c vn) (T x) fun x_1 => ∑ i, m0 (x_1 i) * T x x_1) + 1 / (↑x + 1))) atTop (𝓝 ((1 + |bz| / 13) * 0 + (0 + 0)))
  simp only [mul_zero, add_zero] at L
  --> L : Tendsto … atTop (𝓝 0)
  obtain ⟨k, l⟩ := (L.eventually (gt_mem_nhds (half_pos (sub_pos.2 n)))).exists
  --> k : ℕ
  --> l : (1 + |bz| / 13) * qq (pot c vn) (T k) (T k) + ((qq (pot c vn) (T k) fun x => ∑ i, m0 (x i) * T k x) + 1 / (↑k + 1)) < (|bz| * Δ / 13 - (-c + (KO 0 + ∑ a ∈ range 5, TR (5 * 0 + a)) + ∑ m ∈ range 12, et m ^ 2 / 2)) / 2
  obtain ⟨v1, iv, v2⟩ := v k
  --> v1 : 1 / 2 ≤ ∫ (x : Config 26), T k x ^ 2;  iv : Integrable (vir LL (pot c vn) DD (T k)) volume
  --> v2 : ∫ (x : Config 26), vir LL (pot c vn) DD (T k) x ≤ 1 / (↑k + 1)
  have t := nr.t k; have p := nr.p k; have t2 := B.t k
  --> t : Trial (T k);  p : Pauli 13 (T k);  t2 : Trial fun x => ∑ i, m0 (x i) * T k x
  generalize T k = u at *
  --> u : Config 26 → ℝ
  --> l : (1 + |bz| / 13) * qq (pot c vn) u u + ((qq (pot c vn) u fun x => ∑ i, m0 (x i) * u x) + 1 / (↑k + 1)) < …
  --> v1 : 1 / 2 ≤ ∫ (x : Config 26), u x ^ 2;  iv : Integrable (vir LL (pot c vn) DD u) volume
  --> v2 : ∫ (x : Config 26), vir LL (pot c vn) DD u x ≤ 1 / (↑k + 1);  t : Trial u;  p : Pauli 13 u
  --> t2 : Trial fun x => ∑ i, m0 (x i) * u x
  have W := whole F O C h (t := 0) (by simp) t p (.inl rfl)
  --> W : 0 ≤ (((if 0 = 0 then 0 else zz) * NN u + qq (pot 0 vn) u u - eta 0 * ∫ (x : Config 26), Vee x * u x ^ 2) + ∑ i, ∫ (x : Config 26), dx (Ax (5 * 0)) (Bx (5 * 0)) (Cx (5 * 0)) (Ux 0) (nP 0) u i x) + (KO 0 + ∑ a ∈ range 5, TR (5 * 0 + a)) * ∫ (x : Fin 26 → Space), u x ^ 2
  have sf : Slow fun y => sv 42 3 (ss y) := by unfold ss; /-> ⊢ Slow fun y => sv 42 3 (‖y - nP 0‖ ^ 2) -/ fun_prop
  have R := sum_nonneg (s := univ) fun (i : Fin 26) _ => removal (N := 25) g vn_w (fun y => neg_nonpos.2 (sum_nonneg fun a _ => div_nonneg (nZ0 a) (norm_nonneg _))) i sf (fun y => f_pos F P (norm_nonneg _)) t p
  --> R : 0 ≤ ∑ i, ∫ (x : Config (25 + 1)), sv 42 3 (ss (x i)) * rst c vn i u x
  have i1 (i) (_ : i ∈ univ) : Integrable fun x => sv 42 3 (ss (x i))*rst c vn i u x := by unfold rst ss; /-> ⊢ Integrable (fun x => sv 42 3 (‖x i - nP 0‖ ^ 2) * ((∑ j, gradSqOf j u x - gradSqOf i u x) / 2 + (pot c vn x - vn (x i) - ∑ j, 1 / ‖x i - x j‖) * u x ^ 2)) volume -/ fun_prop
  have i2 (i) (_ : i ∈ univ) := dx_int (Ax_s 0) (Bx_s 0) (Cx_s 0) (Ux_s 0) t (nP 0) i
  --> i2 : ∀ i ∈ univ, Integrable (dx (Ax 0) (Bx 0) (Cx 0) (Ux 0) (nP 0) u i) volume
  have i3 := bil_int (pot_w c vn_w) t t2
  --> i3 : Integrable (bil (pot c vn) u fun x => ∑ i, m0 (x i) * u x) volume
  have wv : Weight (Vee (N := 26)) := by unfold Vee; /-> ⊢ Weight fun x => ∑ i, ∑ j < i, 1 / ‖x i - x j‖ -/ fun_prop
  have mo := many_ok F P C
  --> mo : ∀ᵐ (x : Config 26), ∑ i, U0 ‖x i - nP 0‖ / ‖x i - nP 0‖ + |bz| * WW x ≤ DD x + ∑ i, sv 42 3 (ss (x i)) * (vn (x i) + ∑ j, 1 / ‖x i - x j‖) + eta 0 * Vee x + ∑ m ∈ range 12, et m ^ 2 / 2
  generalize ∑ m ∈ range 12, et m^2/2 = E at *
  --> E : ℝ;  n : -c + (KO 0 + ∑ a ∈ range 5, TR (5 * 0 + a)) + E < |bz| * Δ / 13
  --> l : … < (|bz| * Δ / 13 - (… + E)) / 2;  mo : ∀ᵐ (x : Config 26), … ≤ … + E
  have i4 : Integrable fun x => |bz| * (WW x*u x^2)-eta 0*(Vee x*u x^2)-E*u x^2 := by fun_prop
  have j1 := integrable_finsetSum _ i1; have j2 := integrable_finsetSum _ i2
  --> j1 : Integrable (fun a => ∑ i, sv 42 3 (ss (a i)) * rst c vn i u a) volume
  --> j2 : Integrable (fun a => ∑ i, dx (Ax 0) (Bx 0) (Cx 0) (Ux 0) (nP 0) u i a) volume
  have M := integral_mono_ae ((j1.fun_add j2).fun_add i4) (iv.fun_add i3) (by
    --> ⊢ (fun i => ∑ i_1, sv 42 3 (ss (i i_1)) * rst c vn i_1 u i + ∑ i_1, dx (Ax 0) (Bx 0) (Cx 0) (Ux 0) (nP 0) u i_1 i + (|bz| * (WW i * u i ^ 2) - eta 0 * (Vee i * u i ^ 2) - E * u i ^ 2)) ≤ᵐ[volume] fun i => vir LL (pot c vn) DD u i + bil (pot c vn) u (fun x => ∑ i, m0 (x i) * u x) i
    filter_upwards [mo, t.ae_differentiableAt] with x a d
    --> x : Config 26
    --> a : ∑ i, U0 ‖x i - nP 0‖ / ‖x i - nP 0‖ + |bz| * WW x ≤ DD x + ∑ i, sv 42 3 (ss (x i)) * (vn (x i) + ∑ j, 1 / ‖x i - x j‖) + eta 0 * Vee x + E
    --> d : DifferentiableAt ℝ u x
    --> ⊢ ∑ i, sv 42 3 (ss (x i)) * rst c vn i u x + ∑ i, dx (Ax 0) (Bx 0) (Cx 0) (Ux 0) (nP 0) u i x + (|bz| * (WW x * u x ^ 2) - eta 0 * (Vee x * u x ^ 2) - E * u x ^ 2) ≤ vir LL (pot c vn) DD u x + bil (pot c vn) u (fun x => ∑ i, m0 (x i) * u x) x
    rw [vir_id d]; /-> ⊢ … ≤ ∑ i, sv 42 3 (ss (x i)) * rst c vn i u x + ∑ i, dx (Ax 0) (Bx 0) (Cx 0) (Ux 0) (nP 0) u i x + (DD x + ∑ i, sv 42 3 (ss (x i)) * (vn (x i) + ∑ j, 1 / ‖x i - x j‖) - ∑ i, U0 ‖x i - nP 0‖ / ‖x i - nP 0‖) * u x ^ 2 -/ linarith only [mul_le_mul_of_nonneg_right a (sq_nonneg (u x))])
  --> M : ∫ (x : Config 26), ∑ i, sv 42 3 (ss (x i)) * rst c vn i u x + ∑ i, dx (Ax 0) (Bx 0) (Cx 0) (Ux 0) (nP 0) u i x + (|bz| * (WW x * u x ^ 2) - eta 0 * (Vee x * u x ^ 2) - E * u x ^ 2) ≤ ∫ (x : Config 26), vir LL (pot c vn) DD u x + bil (pot c vn) u (fun x => ∑ i, m0 (x i) * u x) x
  rw [integral_add (j1.fun_add j2) i4, integral_add j1 j2, integral_add iv i3, integral_finsetSum _ i1, integral_finsetSum _ i2, ← qq] at M
  --> M : ((∑ i, ∫ (a : Config 26), sv 42 3 (ss (a i)) * rst c vn i u a) + ∑ i, ∫ (a : Config 26), dx (Ax 0) (Bx 0) (Cx 0) (Ux 0) (nP 0) u i a) + ∫ (a : Config 26), |bz| * (WW a * u a ^ 2) - eta 0 * (Vee a * u a ^ 2) - E * u a ^ 2 ≤ ∫ (a : Config 26), vir LL (pot c vn) DD u a ∂volume + qq (pot c vn) u fun x => ∑ i, m0 (x i) * u x
  isplit at M
  --> M : … + (((|bz| * ∫ (a : Config 26), WW a * u a ^ 2) - eta 0 * ∫ (a : Config 26), Vee a * u a ^ 2) - E * ∫ (a : Config 26), u a ^ 2) ≤ …
  have e : qq (pot c vn) u u = qq (pot 0 vn) u u+c*∫ x, u x^2 := by
    rw [qq_self (pot_w _ vn_w) t, qq_self (pot_w _ vn_w) t, add_assoc, ← integral_const_mul, ← integral_add (by fun_prop) (by fun_prop)]; congr 2; ext; unfold pot; /-> x✝ : Config 26  ⊢ (c + ∑ i, vn (x✝ i) + (∑ i, ∑ j, 1 / ‖x✝ i - x✝ j‖) / 2) * u x✝ ^ 2 = (0 + ∑ i, vn (x✝ i) + (∑ i, ∑ j, 1 / ‖x✝ i - x✝ j‖) / 2) * u x✝ ^ 2 + c * u x✝ ^ 2 -/ ring
  simp only [if_true, Nat.mul_zero] at W n l
  --> W : 0 ≤ ((0 * NN u + qq (pot 0 vn) u u - …) + ∑ x, ∫ (x_1 : Config 26), dx (Ax 0) (Bx 0) (Cx 0) (Ux 0) (nP 0) u x x_1) + (KO 0 + ∑ x ∈ range 5, TR (0 + x)) * ∫ (x : Fin 26 → Space), u x ^ 2
  --> n : -c + (KO 0 + ∑ x ∈ range 5, TR (0 + x)) + E < |bz| * Δ / 13
  --> l : … < (|bz| * Δ / 13 - (-c + (KO 0 + ∑ x ∈ range 5, TR (0 + x)) + E)) / 2
  linarith only [W, M, R, e, v2, l, mul_le_mul_of_nonneg_left (H u t p) (abs_nonneg bz), mul_le_mul_of_nonneg_left v1 (sub_pos.2 n).le]
end QM
end
end

-- Module Jb
section
noncomputable section
namespace QM
open Finset Filter Topology Real
def kf (k t : ℝ) := (log (1+t)-log (t-1))/2-2*k*min t 1+k^2*t
def KF (k T : ℝ) := ((1+T)*log (1+T)-(T-1)*log |T-1|)/2-k*(2*T*min T 1-(min T 1)^2)+k^2*T^2/2
theorem kf_i (k a b) : IntervalIntegrable (kf k) volume a b := by
  refine (((IntervalIntegrable.sub ?_ ?_).div_const 2).sub (Continuous.intervalIntegrable (by fun_prop) _ _)).add (Continuous.intervalIntegrable (by fun_prop) _ _)
  --> ⊢ IntervalIntegrable (fun x => log (1 + x)) volume a b
  · simpa using (intervalIntegral.intervalIntegrable_log' (a := 1+a) (b := 1+b)).comp_add_left 1
  --> ⊢ IntervalIntegrable (fun x => log (x - 1)) volume a b
  · simpa using (intervalIntegral.intervalIntegrable_log' (a := a-1) (b := b-1)).comp_sub_right 1
theorem kf_int (k) {T} (h : 0 ≤ T) : ∫ t in 0..T, kf k t = KF k T := by
  rw [integral_eq_of_hasDerivAt_off_countable_of_le (KF k) _ h (Set.countable_singleton 1) _ _ (kf_i _ _ _)]
  --> ⊢ KF k T - KF k 0 = KF k T
  · simp [KF]
  --> ⊢ ContinuousOn (KF k) (Set.Icc 0 T)
  all_goals unfold KF; simp only [log_abs]
  --> ⊢ ContinuousOn (fun T => ((1 + T) * log (1 + T) - (T - 1) * log (T - 1)) / 2 - k * (2 * T * min T 1 - min T 1 ^ 2) + k ^ 2 * T ^ 2 / 2) (Set.Icc 0 T)
  · exact (((((continuous_const.add continuous_id').mul_log.sub (continuous_id'.sub continuous_const).mul_log).div_const 2).sub (by fun_prop)).add (by fun_prop)).continuousOn
  --> ⊢ ∀ x ∈ Set.Ioo 0 T \ {1}, HasDerivAt (fun T => ((1 + T) * log (1 + T) - (T - 1) * log (T - 1)) / 2 - k * (2 * T * min T 1 - min T 1 ^ 2) + k ^ 2 * T ^ 2 / 2) (kf k x) x
  rintro t ⟨⟨p, -⟩, n⟩
  --> t : ℝ;  n : t ∉ {1};  p : 0 < t  ⊢ HasDerivAt … (kf k t) t
  have i := hasDerivAt_id' t
  --> i : HasDerivAt (fun x => x) 1 t
  have n' : t-1 ≠ 0 := sub_ne_zero.2 n
  have m : HasDerivAt (fun T : ℝ => 2*T*min T 1-(min T 1)^2) (2*min t 1) t := by
    rcases Ne.lt_or_gt n with h | h
    --> h : t < 1
    · exact ((i.fun_pow 2).congr_of_eventuallyEq ((eventually_le_nhds h).mono fun s h => by simp [h]; ring)).congr_deriv (by simp [h.le])
    --> h : 1 < t
    · exact (((i.const_mul 2).sub_const 1).congr_of_eventuallyEq ((eventually_ge_nhds h).mono fun s h => by simp [h])).congr_deriv (by simp [h.le])
  exact ((((((i.const_add 1).fun_mul ((i.const_add 1).log (by positivity))).fun_sub ((i.sub_const 1).fun_mul ((i.sub_const 1).log n'))).div_const 2).fun_sub (m.const_mul k)).fun_add (((i.fun_pow 2).const_mul _).div_const 2)).congr_deriv (by unfold kf; field_simp; /-> ⊢ log (1 + t) + 1 - (log (t - 1) + 1) - 2 ^ 2 * k * min t 1 + k ^ 2 * ↑2 * t ^ (2 - 1) = log (1 + t) - log (t - 1) - 2 ^ 2 * k * min t 1 + t * 2 * k ^ 2 -/ ring)
theorem kf_eq (k) {r y : ℝ} (p : 0 < r) (q : 0 < y) (n : r ≠ y) : ∫ s in |r-y|..r+y, s*(1/s-k/y)^2 = 2*kf k (r/y) := by
  have n' := sub_ne_zero.2 n
  --> n' : r - y ≠ 0
  have s0 (s) (h : s ∈ Set.uIcc |r-y| (r+y)) : s ≠ 0 := (lt_of_lt_of_le (by positivity) h.1).ne'
  rw [intervalIntegral.integral_eq_sub_of_hasDerivAt (f := fun s => log s-2*k/y*s+(k/y)^2/2*s^2) _ (ContinuousOn.intervalIntegrable (by fun_prop (disch := assumption)))]
  --> ⊢ log (r + y) - 2 * k / y * (r + y) + (k / y) ^ 2 / 2 * (r + y) ^ 2 - (log |r - y| - 2 * k / y * |r - y| + (k / y) ^ 2 / 2 * |r - y| ^ 2) = 2 * kf k (r / y)
  · rw [kf, show 1+r/y = (r+y)/y by field_simp; ring, div_sub_one q.ne', log_div (by positivity) q.ne', log_div n' q.ne', log_abs]
    --> ⊢ … - (log (r - y) - 2 * k / y * |r - y| + (k / y) ^ 2 / 2 * |r - y| ^ 2) = 2 * ((log (r + y) - log y - (log (r - y) - log y)) / 2 - 2 * k * min (r / y) 1 + k ^ 2 * (r / y))
    rcases le_total r y with h | h
    --> h : r ≤ y
    · rw [min_eq_left ((div_le_one q).2 h), abs_of_nonpos (by linarith)]; field_simp; /-> ⊢ y * 2 * (y * log (r + y) - (r + y) * 2 * k) + (r + y) ^ 2 * k ^ 2 - (y * 2 * (y * log (r - y) - -(2 * k * (r - y))) + k ^ 2 * (r - y) ^ 2) = y * 2 * (y * … - r * 2 ^ 2 * k + r * 2 * k ^ 2) -/ ring
    --> h : y ≤ r
    · rw [min_eq_right ((one_le_div q).2 h), abs_of_nonneg (by linarith)]; field_simp; /-> ⊢ y * 2 * (y * log (r + y) - (r + y) * 2 * k) + (r + y) ^ 2 * k ^ 2 - (y * 2 * (y * log (r - y) - 2 * k * (r - y)) + k ^ 2 * (r - y) ^ 2) = y * 2 * (y * (log (r + y) - log y - (log (r - y) - log y) - 2 ^ 2 * k) + r * 2 * k ^ 2) -/ ring
  --> ⊢ ∀ x ∈ Set.uIcc |r - y| (r + y), HasDerivAt (fun s => log s - 2 * k / y * s + (k / y) ^ 2 / 2 * s ^ 2) (x * (1 / x - k / y) ^ 2) x
  intro s h; have := s0 s h; have i := hasDerivAt_id' s
  --> s : ℝ;  h : s ∈ Set.uIcc |r - y| (r + y);  this : s ≠ 0;  i : HasDerivAt (fun x => x) 1 s
  --> ⊢ HasDerivAt (fun s => log s - 2 * k / y * s + (k / y) ^ 2 / 2 * s ^ 2) (s * (1 / s - k / y) ^ 2) s
  exact (((i.log this).fun_sub (i.const_mul _)).fun_add ((i.fun_pow 2).const_mul _)).congr_deriv (by norm_num; field_simp; /-> ⊢ y * (y - s * 2 * k) + s ^ 2 * k ^ 2 = (y - s * k) ^ 2 -/ ring)
theorem KF_mono (k) {S T} (p : 0 ≤ S) (h : S ≤ T) : KF k S ≤ KF k T := by
  rw [← kf_int k p, ← kf_int k (p.trans h)]
  --> ⊢ ∫ (t : ℝ) in 0..S, kf k t ≤ ∫ (t : ℝ) in 0..T, kf k t
  refine intervalIntegral.integral_mono_interval le_rfl p h ?_ (kf_i _ _ _)
  --> ⊢ 0 ≤ᵐ[volume.restrict (Set.Ioc 0 T)] kf k
  filter_upwards [ae_restrict_mem measurableSet_Ioc, ae_restrict_of_ae (volume.ae_ne 1)] with t m n
  --> t : ℝ;  m : t ∈ Set.Ioc 0 T;  n : t ≠ 1  ⊢ 0 t ≤ kf k t
  have := (intervalIntegral.integral_nonneg (by rw [abs_le]; constructor <;> linarith [m.1]) fun s h => mul_nonneg ((abs_nonneg _).trans h.1) (sq_nonneg _)).trans_eq (kf_eq k m.1 one_pos n)
  --> this : 0 ≤ 2 * kf k (t / 1)
  simpa using this
def st (R r : ℝ) : ℝ := if r ≤ R then 1 else 0
@[fun_prop] theorem st_m (R) : Measurable (st R) := Measurable.ite measurableSet_Iic measurable_const measurable_const
theorem st_r (R) (c : Space) : Rapid fun x => st R ‖x-c‖ :=
  ((ph_t c).rapid.const_mul (exp (13*R))).mono (by fun_prop) fun x => by
    --> ⊢ |st R ‖x - c‖| ≤ rexp (13 * R) * ph c x
    unfold st ph; rw [← exp_add]; split_ifs
    --> h✝ : ‖x - c‖ ≤ R  ⊢ |1| ≤ rexp (13 * R + -13 * ‖x - c‖)
    · simp; /-> ⊢ ‖x - c‖ ≤ R -/ linarith
    --> h✝ : ¬‖x - c‖ ≤ R  ⊢ |0| ≤ rexp (13 * R + -13 * ‖x - c‖)
    · simp [exp_nonneg]
theorem st_S (c : Space) {R} (p : 0 ≤ R) : Integrable (fun x => st R ‖x-c‖/‖x-c‖) ∧ ∫ x, st R ‖x-c‖/‖x-c‖ = 2*π*R^2 := by
  refine ⟨by simpa only [inv_mul_eq_div] using ((show Weight fun x : Space => ‖x-c‖⁻¹ by fun_prop).mul_rapid (st_r R c)).integrable, ?_⟩
  --> ⊢ ∫ (x : Space), st R ‖x - c‖ / ‖x - c‖ = 2 * π * R ^ 2
  rw [radball c (F := fun r => st R r/r) (by fun_prop) p (fun r h => by simp [st, h.not_ge]) (fun r => 4*π*r) fun r p h => by simp [st, h]; field_simp, intervalIntegral.integral_const_mul]; simp; /-> ⊢ 4 * π * (R ^ 2 / 2) = 2 * π * R ^ 2 -/ ring
theorem st_J {c y : Space} (n : y ≠ c) (k) {R} (p : 0 ≤ R) : Integrable (fun x => (1/‖x-y‖-k/‖y-c‖)^2*(st R ‖x-c‖/‖x-c‖)) ∧
    ∫ x, (1/‖x-y‖-k/‖y-c‖)^2*(st R ‖x-c‖/‖x-c‖) = 4*π*KF k (R/‖y-c‖) := by
  have q := norm_sub_pos_iff.2 n
  --> q : 0 < ‖y - c‖
  have T := Transforms.bipolar q (norm_sub_rev c y) (fun p => (1/p.2-k/‖y-c‖)^2*(st R p.1/p.1)) (by fun_prop)
  --> T : Transforms (fun x => (1 / (‖x - c‖, ‖x - y‖).2 - k / ‖y - c‖) ^ 2 * (st R (‖x - c‖, ‖x - y‖).1 / (‖x - c‖, ‖x - y‖).1)) {(r, s) | ‖y - c‖ < r + s ∧ r < s + ‖y - c‖ ∧ s < r + ‖y - c‖} fun x => match x with | (r, s) => 2 * π / ‖y - c‖ * r * s * ((1 / (r, s).2 - k / ‖y - c‖) ^ 2 * (st R (r, s).1 / (r, s).1))
  have tr (x) : ‖y-c‖ ≤ ‖x-y‖+‖x-c‖ := by rw [norm_sub_rev x y]; /-> ⊢ ‖y - c‖ ≤ ‖y - x‖ + ‖x - c‖ -/ exact norm_sub_le_norm_sub_add_norm_sub _ _ _
  generalize ‖y-c‖ = d at *
  --> d : ℝ;  q : 0 < d
  --> T : Transforms (fun x => (1 / (‖x - c‖, ‖x - y‖).2 - k / d) ^ 2 * …) {(r, s) | d < r + s ∧ r < s + d ∧ s < r + d} fun x => match x with | (r, s) => 2 * π / d * r * s * ((1 / (r, s).2 - k / d) ^ 2 * (st R (r, s).1 / (r, s).1))
  --> tr : ∀ (x : Space), d ≤ ‖x - y‖ + ‖x - c‖
  --> ⊢ Integrable (fun x => (1 / ‖x - y‖ - k / d) ^ 2 * (st R ‖x - c‖ / ‖x - c‖)) volume ∧ ∫ (x : Space), (1 / ‖x - y‖ - k / d) ^ 2 * (st R ‖x - c‖ / ‖x - c‖) = 4 * π * KF k (R / d)
  have I : Integrable (fun x => (1/‖x-y‖-k/d)^2*(st R ‖x-c‖/‖x-c‖)) := by
    have w : Weight fun x => (1/‖x-y‖-k/d)^2/d+(1/‖x-y‖+(k/d)^2*‖x-y‖+2*|k/d|)*(1/‖x-c‖)/d := by fun_prop
    refine (w.mul_rapid (st_r R c)).integrable.mono' (Measurable.aestronglyMeasurable (by fun_prop)) ?_
    --> ⊢ ∀ᵐ (a : Space), ‖(1 / ‖a - y‖ - k / d) ^ 2 * (st R ‖a - c‖ / ‖a - c‖)‖ ≤ ((1 / ‖a - y‖ - k / d) ^ 2 / d + (1 / ‖a - y‖ + (k / d) ^ 2 * ‖a - y‖ + 2 * |k / d|) * (1 / ‖a - c‖) / d) * st R ‖a - c‖
    filter_upwards [volume.ae_ne c, volume.ae_ne y] with x a b
    --> x : Space;  a : x ≠ c;  b : x ≠ y
    --> ⊢ ‖(1 / ‖x - y‖ - k / d) ^ 2 * (st R ‖x - c‖ / ‖x - c‖)‖ ≤ ((1 / ‖x - y‖ - k / d) ^ 2 / d + (1 / ‖x - y‖ + (k / d) ^ 2 * ‖x - y‖ + 2 * |k / d|) * (1 / ‖x - c‖) / d) * st R ‖x - c‖
    have a := norm_sub_pos_iff.2 a; have b := norm_sub_pos_iff.2 b
    --> a : 0 < ‖x - c‖;  b : 0 < ‖x - y‖
    have s : 0 ≤ st R ‖x-c‖ := by unfold st; /-> ⊢ 0 ≤ if ‖x - c‖ ≤ R then 1 else 0 -/ positivity
    rw [norm_of_nonneg (by positivity)]; grw [← neg_le_abs]
    --> ⊢ … ≤ ((1 / ‖x - y‖ - k / d) ^ 2 / d + (1 / ‖x - y‖ + (k / d) ^ 2 * ‖x - y‖ + 2 * -(k / d)) * (1 / ‖x - c‖) / d) * st R ‖x - c‖
    refine (le_mul_of_one_le_right (by positivity) ((one_le_div q).2 (tr x))).trans_eq ?_
    --> ⊢ … * ((‖x - y‖ + ‖x - c‖) / d) = …
    field_simp; /-> ⊢ (d - ‖x - y‖ * k) ^ 2 * st R ‖x - c‖ * (‖x - y‖ + ‖x - c‖) = st R ‖x - c‖ * ((d - ‖x - y‖ * k) ^ 2 * ‖x - c‖ + ‖x - y‖ * (d ^ 2 + ‖x - y‖ ^ 2 * k ^ 2 + -(‖x - y‖ * k * d * 2))) -/ ring
  refine ⟨I, T.integral.trans ?_⟩
  --> ⊢ (∫ (p : ℝ × ℝ) in {(r, s) | d < r + s ∧ r < s + d ∧ s < r + d}, match p with | (r, s) => 2 * π / d * r * s * ((1 / (r, s).2 - k / d) ^ 2 * (st R (r, s).1 / (r, s).1))) = 4 * π * KF k (R / d)
  have ms : MeasurableSet {p : ℝ × ℝ | d < p.1+p.2 ∧ p.1 < p.2+d ∧ p.2 < p.1+d} := by measurability
  have I := (T.integrable.1 I).integrable_indicator ms
  --> I : Integrable ({(r, s) | d < r + s ∧ r < s + d ∧ s < r + d}.indicator fun x => match x with | (r, s) => 2 * π / d * r * s * ((1 / (r, s).2 - k / d) ^ 2 * (st R (r, s).1 / (r, s).1))) volume
  dsimp only at I ⊢
  --> I : Integrable ({x | d < x.1 + x.2 ∧ x.1 < x.2 + d ∧ x.2 < x.1 + d}.indicator fun x => 2 * π / d * x.1 * x.2 * ((1 / x.2 - k / d) ^ 2 * (st R x.1 / x.1))) volume
  --> ⊢ ∫ (p : ℝ × ℝ) in {x | d < x.1 + x.2 ∧ x.1 < x.2 + d ∧ x.2 < x.1 + d}, 2 * π / d * p.1 * p.2 * ((1 / p.2 - k / d) ^ 2 * (st R p.1 / p.1)) = 4 * π * KF k (R / d)
  rw [← integral_indicator ms, Measure.volume_eq_prod, integral_prod _ I]
  --> ⊢ ∫ (x : ℝ) (y : ℝ), ….indicator (fun x => 2 * π / d * x.1 * x.2 * ((1 / x.2 - k / d) ^ 2 * (st R x.1 / x.1))) (x, y) = 4 * π * KF k (R / d)
  trans ∫ r in 0..R, 4*π/d*kf k (r/d)
  swap; rw [intervalIntegral.integral_const_mul, intervalIntegral.integral_comp_div _ q.ne', zero_div, kf_int k (by positivity), smul_eq_mul]; /-> ⊢ 4 * π / d * (d * KF k (R / d)) = 4 * π * KF k (R / d) -/ field_simp
  --> ⊢ … = ∫ (r : ℝ) in 0..R, 4 * π / d * kf k (r / d)
  rw [intervalIntegral.integral_of_le p, ← integral_indicator measurableSet_Ioc]
  --> ⊢ … = ∫ (x : ℝ), (Set.Ioc 0 R).indicator (fun x => 4 * π / d * kf k (x / d)) x ∂volume
  apply integral_congr_ae; filter_upwards [volume.ae_ne d] with r n
  --> r : ℝ;  n : r ≠ d
  --> ⊢ ∫ (y : ℝ), … … (r, y) = (Set.Ioc 0 R).indicator (fun x => 4 * π / d * kf k (x / d)) r
  by_cases h : r ∈ Set.Ioc 0 R
  --> h : r ∈ Set.Ioc 0 R
  · have r0 := h.1
    --> r0 : 0 < r
    rw [Set.indicator_of_mem h, show 4*π/d*kf k (r/d) = 2*π/d*(2*kf k (r/d)) by ring, ← kf_eq k r0 q n, intervalIntegral.integral_of_le (by rw [abs_le]; constructor <;> linarith), integral_Ioc_eq_integral_Ioo, ← integral_const_mul, ← integral_indicator measurableSet_Ioo]
    --> ⊢ … = ∫ (x : ℝ), (Set.Ioo |r - d| (r + d)).indicator (fun a => 2 * π / d * (a * (1 / a - k / d) ^ 2)) x ∂volume
    congr 1; ext s; simp only [Set.indicator_apply, Set.mem_setOf_eq, Set.mem_Ioo, abs_lt]
    --> s : ℝ
    --> ⊢ (if d < r + s ∧ r < s + d ∧ s < r + d then 2 * π / d * r * s * ((1 / s - k / d) ^ 2 * (st R r / r)) else 0) = if (-s < r - d ∧ r - d < s) ∧ s < r + d then 2 * π / d * (s * (1 / s - k / d) ^ 2) else 0
    refine if_congr (by grind) ?_ rfl
    --> ⊢ 2 * π / d * r * s * ((1 / s - k / d) ^ 2 * (st R r / r)) = 2 * π / d * (s * (1 / s - k / d) ^ 2)
    rw [st, if_pos h.2]; /-> ⊢ 2 * π / d * r * s * ((1 / s - k / d) ^ 2 * (1 / r)) = 2 * π / d * (s * (1 / s - k / d) ^ 2) -/ field_simp
  --> h : r ∉ Set.Ioc 0 R
  · rw [Set.indicator_of_notMem h]; refine integral_eq_zero_of_ae (.of_forall fun s => Set.indicator_apply_eq_zero.2 fun m => ?_)
    --> s : ℝ;  m : (r, s) ∈ {x | d < x.1 + x.2 ∧ x.1 < x.2 + d ∧ x.2 < x.1 + d}
    --> ⊢ 2 * π / d * (r, s).1 * (r, s).2 * ((1 / (r, s).2 - k / d) ^ 2 * (st R (r, s).1 / (r, s).1)) = 0
    have : ¬ r ≤ R := fun l => h ⟨by linarith [m.1, m.2.2], l⟩
    simp [st, this]
def e1 (c x : Space) := exp (-1*‖x-c‖)
@[fun_prop] theorem e1_t (c) : Trial (e1 c) := by unfold e1; /-> ⊢ Trial fun x => rexp (-1 * ‖x - c‖) -/ fun_prop (disch := positivity)
theorem e1_i (c) : ∫ x, e1 c x = 8*π := by
  refine (Transforms.radial c (fun r => exp (-1*r)) (by fun_prop)).integral.trans ?_
  --> ⊢ ∫ (p : ℝ) in Set.Ioi 0, 4 * π * p ^ 2 * rexp (-1 * p) = 8 * π
  have := integral_rpow_mul_exp_neg_mul_Ioi (a := 3) (r := 1) (by simp) one_pos
  --> this : ∫ (t : ℝ) in Set.Ioi 0, t ^ (3 - 1) * rexp (-(1 * t)) = (1 / 1) ^ 3 * Gamma 3
  norm_num at this; simp [mul_assoc, integral_const_mul, this]; /-> this : ∫ (t : ℝ) in Set.Ioi 0, t ^ 2 * rexp (-t) = 2  ⊢ 4 * (π * 2) = 8 * π -/ ring
theorem e1_j (c y) {k : ℝ} (p : 0 ≤ k) : ∫ x, (1/‖x-y‖-k)^2*e1 c x ≤ 8*π*(1+k^2) := by
  have a (c) : ∫ x, (1/‖x-c‖)^2*e1 c x = 4*π := by
    refine (Transforms.radial c (fun r => (1/r)^2*exp (-1*r)) (by fun_prop)).integral.trans ?_
    --> ⊢ ∫ (p : ℝ) in Set.Ioi 0, 4 * π * p ^ 2 * ((1 / p) ^ 2 * rexp (-1 * p)) = 4 * π
    rw [setIntegral_congr_fun (g := fun r => 4*π*exp (-r)) measurableSet_Ioi fun r (h : 0 < r) => by simp; field_simp, integral_const_mul, integral_exp_neg_Ioi_zero, mul_one]
  have := e1_t c; have := e1_t y
  --> this✝ : Trial (e1 c);  this : Trial (e1 y)
  have : ∫ x, (1/‖x-y‖-k)^2*e1 c x ≤ ∫ x, (1/‖x-c‖)^2*e1 c x+(1/‖x-y‖)^2*e1 y x+k^2*e1 c x := integral_mono_ae (by fun_prop) (by fun_prop) (by
    --> ⊢ (fun x => (1 / ‖x - y‖ - k) ^ 2 * e1 c x) ≤ᵐ[volume] fun x => (1 / ‖x - c‖) ^ 2 * e1 c x + (1 / ‖x - y‖) ^ 2 * e1 y x + k ^ 2 * e1 c x
    filter_upwards [volume.ae_ne c] with x a
    --> x : Space;  a : x ≠ c
    --> ⊢ (1 / ‖x - y‖ - k) ^ 2 * e1 c x ≤ (1 / ‖x - c‖) ^ 2 * e1 c x + (1 / ‖x - y‖) ^ 2 * e1 y x + k ^ 2 * e1 c x
    have a := norm_sub_pos_iff.2 a
    --> a : 0 < ‖x - c‖
    have : (1/‖x-y‖)^2*e1 c x ≤ (1/‖x-c‖)^2*e1 c x+(1/‖x-y‖)^2*e1 y x := by
      unfold e1; rcases le_total ‖x-c‖ ‖x-y‖ with h | h
      --> h : ‖x - c‖ ≤ ‖x - y‖
      --> ⊢ (1 / ‖x - y‖) ^ 2 * rexp (-1 * ‖x - c‖) ≤ (1 / ‖x - c‖) ^ 2 * rexp (-1 * ‖x - c‖) + (1 / ‖x - y‖) ^ 2 * rexp (-1 * ‖x - y‖)
      · exact le_add_of_le_of_nonneg (by gcongr) (by positivity)
      --> h : ‖x - y‖ ≤ ‖x - c‖
      --> ⊢ (1 / ‖x - y‖) ^ 2 * rexp (-1 * ‖x - c‖) ≤ (1 / ‖x - c‖) ^ 2 * rexp (-1 * ‖x - c‖) + (1 / ‖x - y‖) ^ 2 * rexp (-1 * ‖x - y‖)
      · exact le_add_of_nonneg_of_le (by positivity) (by gcongr _*exp ?_; /-> ⊢ -1 * ‖x - c‖ ≤ -1 * ‖x - y‖ -/ linarith)
    linarith [(by unfold e1; positivity : 0 ≤ 1/‖x-y‖*k*e1 c x)])
  isplit at this; rw [a, a, e1_i] at this; /-> this : ∫ (x : Space), (1 / ‖x - y‖ - k) ^ 2 * e1 c x ≤ 4 * π + 4 * π + k ^ 2 * (8 * π) -/ linarith
theorem majJ {c : Space} {f ν : Space → ℝ} (w : Weight₂ ν) {n} {h R J : ℕ → ℝ} {ε : ℝ}
    (m : ∀ x ≠ c, f x^2 ≤ ∑ j ∈ range n, h j*(st (R j) ‖x-c‖/‖x-c‖)+ε*e1 c x)
    (I : ∀ j ∈ range n, Integrable (fun x => ν x^2*(st (R j) ‖x-c‖/‖x-c‖)) ∧ ∫ x, ν x^2*(st (R j) ‖x-c‖/‖x-c‖) = J j) :
    ∫ x, (ν x*f x)^2 ≤ ∑ j ∈ range n, h j*J j+ε*∫ x, ν x^2*e1 c x := by
  have i0 (j hj) := (I j hj).1.const_mul (h j)
  --> i0 : ∀ j ∈ range n, Integrable (fun x => h j * (ν x ^ 2 * (st (R j) ‖x - c‖ / ‖x - c‖))) volume
  have i1 := integrable_finsetSum _ i0
  --> i1 : Integrable (fun a => ∑ i ∈ range n, h i * (ν a ^ 2 * (st (R i) ‖a - c‖ / ‖a - c‖))) volume
  have i2 := (w.sq.mul_rapid (e1_t c).rapid).integrable.const_mul ε
  --> i2 : Integrable (fun x => ε * (ν x ^ 2 * e1 c x)) volume
  refine (integral_mono_of_nonneg (.of_forall fun _ => sq_nonneg _) (i1.fun_add i2) ((volume.ae_ne c).mono fun x a => ?_)).trans_eq ?_
  --> x : Space;  a : x ≠ c
  --> ⊢ (ν x * f x) ^ 2 ≤ (fun i => ∑ i_1 ∈ range n, h i_1 * (ν i ^ 2 * (st (R i_1) ‖i - c‖ / ‖i - c‖)) + ε * (ν i ^ 2 * e1 c i)) x
  · dsimp only; grw [mul_pow, m x a]; /-> ⊢ ν x ^ 2 * (∑ j ∈ range n, h j * (st (R j) ‖x - c‖ / ‖x - c‖) + ε * e1 c x) ≤ ∑ i ∈ range n, h i * (ν x ^ 2 * (st (R i) ‖x - c‖ / ‖x - c‖)) + ε * (ν x ^ 2 * e1 c x) -/ simp only [mul_add, mul_sum, mul_left_comm (ν x^2), le_refl]
  --> ⊢ ∫ (a : Space), ∑ i ∈ range n, h i * (ν a ^ 2 * (st (R i) ‖a - c‖ / ‖a - c‖)) + ε * (ν a ^ 2 * e1 c a) ∂volume = …
  rw [integral_add i1 i2, integral_finsetSum _ i0, integral_const_mul]; congr 1; /-> ⊢ ∑ i ∈ range n, ∫ (a : Space), … ∂volume = ∑ j ∈ range n, h j * J j -/ exact sum_congr rfl fun j hj => by rw [integral_const_mul, (I j hj).2]
end QM
end
end

-- Module Comm
section
noncomputable section
namespace QM
open Finset Filter Topology Function
variable {N up : ℕ} {f g φ ν : Space → ℝ} {u : Config (N+1) → ℝ}
def Ai (g φ : Space → ℝ) (i : Fin (N+1)) (u : Config (N+1) → ℝ) (x : Config (N+1)) : ℝ := tens i g (reduce i φ u) x - tens i φ (reduce i g u) x
theorem Ai_eq (i x) : Ai g φ i u x = g (x i)*(∫ y, φ y*u (update x i y)) - φ (x i)*∫ y, g y*u (update x i y) := by
  simp only [← Fin.insertNth_removeNth]; /-> ⊢ Ai g φ i u x = (g (x i) * ∫ (y : Space), φ y * u (i.insertNth y (i.removeNth x))) - φ (x i) * ∫ (y : Space), g y * u (i.insertNth y (i.removeNth x)) -/ rfl
theorem Ai_ins (i y z) : Ai g φ i u (i.insertNth y z) = g y*reduce i φ u z - φ y*reduce i g u z := by simp [Ai, tens]
@[fun_prop] theorem Ai_trial (a : Trial g) (b : Trial φ) (i) (t : Test u) : Trial (Ai g φ i u) :=
  (tens_trial i a (t.reduce b.weight i).trial).sub (tens_trial i b (t.reduce a.weight i).trial)
theorem Ai_pauli (p : Pauli up u) : Pauli up fun x => ∑ i, Ai g φ i u x := fun a b n s x => by
  --> ⊢ (fun x => ∑ i, Ai g φ i u x) (x ∘ ⇑(Equiv.swap a b)) = -(fun x => ∑ i, Ai g φ i u x) x
  simp only [← sum_neg_distrib]; rw [← Equiv.sum_comp (Equiv.swap a b)]; refine sum_congr rfl fun i _ => ?_
  --> i : Fin (N + 1);  x✝ : i ∈ univ
  --> ⊢ Ai g φ ((Equiv.swap a b) i) u (x ∘ ⇑(Equiv.swap a b)) = -Ai g φ i u x
  have this (y) : update (x ∘ Equiv.swap a b) (Equiv.swap a b i) y = update x i y ∘ Equiv.swap a b := by rw [update_comp_equiv]; /-> ⊢ … = update (x ∘ ⇑(Equiv.swap a b)) ((Equiv.symm (Equiv.swap a b)) i) y -/ rfl
  simp [Ai_eq, this, p a b n s, integral_neg]; /-> ⊢ -(g (x i) * ∫ (a : Space), φ a * u (update x i a)) + φ (x i) * ∫ (a : Space), g a * u (update x i a) = (φ (x i) * ∫ (y : Space), g y * u (update x i y)) - g (x i) * ∫ (y : Space), φ y * u (update x i y) -/ ring
theorem tins (t : Test u) (i : Fin (N+1)) (z : Config N) : Test (fun y => u (i.insertNth y z)) ∧ ∀ k y, pd (unit k) (fun y => u (i.insertNth y z)) y = pd (unitOf i k) u (i.insertNth y z) :=
  ⟨by simpa using (Slice.one i).test t (i.insertNth 0 z), fun k y => by simpa using (Slice.one i).pd_put t.differentiable (i.insertNth 0 z) (unit k) y⟩
theorem Ai_zero (a : Trial g) (b : Trial φ) (i) (t : Test u) (F : Config N → ℝ) : ∫ x, F (fun j => x (i.succAbove j))*(u x*Ai g φ i u x) = 0 := by
  by_contra h; apply h
  --> h : ¬∫ (x : Config (N + 1)), (F fun j => x (i.succAbove j)) * (u x * Ai g φ i u x) = 0
  rw [integral_insertNth (Integrable.of_integral_ne_zero h) i]
  --> ⊢ ∫ (z : Config N) (y : Space), (F fun j => i.insertNth y z (i.succAbove j)) * (u (i.insertNth y z) * Ai g φ i u (i.insertNth y z)) = 0
  refine integral_eq_zero_of_ae (.of_forall fun z => ?_)
  --> z : Config N  ⊢ (fun z => ∫ (y : Space), …) z = 0 z
  have s := (tins t i z).1
  --> s : Test fun y => u (i.insertNth y z)
  simp only [Fin.insertNth_apply_succAbove, integral_const_mul, Ai_ins, mul_sub (u _), ← mul_assoc (u _), mul_comm (u _) (g _), mul_comm (u _) (φ _)]
  --> ⊢ (F fun j => z j) * ∫ (a : Space), g a * u (i.insertNth a z) * reduce i φ u z - φ a * u (i.insertNth a z) * reduce i g u z = 0 z
  rw [integral_sub ((s.integrable_mul a.continuous).mul_const _) ((s.integrable_mul b.continuous).mul_const _), integral_mul_const, integral_mul_const]
  --> ⊢ (F fun j => z j) * ((∫ (a : Space), g a * u (i.insertNth a z)) * reduce i φ u z - (∫ (a : Space), φ a * u (i.insertNth a z)) * reduce i g u z) = 0 z
  simp [reduce, mul_comm]
theorem Ai_zero1 (a : Trial g) (b : Trial φ) (i) (t : Test u) : ∫ x, u x*Ai g φ i u x = 0 := by simpa using Ai_zero a b i t fun _ => 1
theorem rdm_le (p : Pauli up u) (t : Rapid u) (a : Rapid f) : ∑ i, rdm₁ u i f f ≤ 2*(∫ y, f y^2)*∫ x, u x^2 := by
  rw [sum_by_spin up, sum_range_succ, sum_range_one]; simp only [two_mul, add_mul]
  --> ⊢ ∑ i with spin up i = 0, rdm₁ u i f f + ∑ i with spin up i = 1, rdm₁ u i f f ≤ ((∫ (y : Space), f y ^ 2) * ∫ (x : Config (N + 1)), u x ^ 2) + (∫ (y : Space), f y ^ 2) * ∫ (x : Config (N + 1)), u x ^ 2
  exact add_le_add (spinRdm₁_le 0 p t a) (spinRdm₁_le 1 p t a)
theorem rdm_cross (p : Pauli up u) (t : Test u) (a : Rapid f) (b : Rapid g) (l : ℝ) :
    2*l*∑ i, rdm₁ u i f g ≤ (l^2*(∫ y, f y^2)+2*l*(∫ y, f y*g y)+∫ y, g y^2)*∫ x, u x^2 := by
  have c : Rapid fun y => l*f y+g y := by fun_prop
  have h := rdm_le p t.rapid c
  --> h : (∑ i, rdm₁ u i (fun y => l * f y + g y) fun y => l * f y + g y) ≤ (2 * ∫ (y : Space), (l * f y + g y) ^ 2) * ∫ (x : Config (N + 1)), u x ^ 2
  rw [show (fun y => (l*f y+g y)^2) = fun y => l^2*f y^2+2*l*(f y*g y)+g y^2 by ext; ring] at h; isplit at h
  --> h : … ≤ 2 * (((l ^ 2 * ∫ (a : Space), f a ^ 2) + 2 * l * ∫ (a : Space), f a * g a) + ∫ (a : Space), g a ^ 2) * ∫ (x : Config (N + 1)), u x ^ 2
  have : ∑ i, 4*l*rdm₁ u i f g ≤ ∑ i, rdm₁ u i (fun y => l*f y+g y) fun y => l*f y+g y := sum_le_sum fun i _ => by
    --> i : Fin (N + 1);  x✝ : i ∈ univ
    --> ⊢ 4 * l * rdm₁ u i f g ≤ rdm₁ u i (fun y => l * f y + g y) fun y => l * f y + g y
    rw [rdm₁_eq_reduce t.rapid a.weight b.weight, rdm₁_eq_reduce t.rapid c.weight c.weight, ← integral_const_mul]
    --> ⊢ ∫ (a : Config N), 4 * l * (reduce i f u a * reduce i g u a) ≤ ∫ (z : Config N), reduce i (fun y => l * f y + g y) u z * reduce i (fun y => l * f y + g y) u z
    have r {f} (a : Rapid f) := (t.reduce a.weight i).rapid
    --> r : ∀ {f : Space → ℝ}, Rapid f → Rapid (reduce i f u)
    refine integral_mono (((r a).mul_slow (r b).slow).integrable.const_mul _) ((r c).mul_slow (r c).slow).integrable fun z => ?_
    --> z : Config N  ⊢ 4 * l * (reduce i f u z * reduce i g u z) ≤ …
    have s := (tins t i z).1.slow
    --> s : Slow fun y => u (i.insertNth y z)
    have : reduce i (fun y => l*f y+g y) u z = l*reduce i f u z+reduce i g u z := by
      simp only [reduce, add_mul, mul_assoc]; /-> ⊢ ∫ (y : Space), l * (f y * u (i.insertNth y z)) + g y * u (i.insertNth y z) = (l * ∫ (y : Space), f y * u (i.insertNth y z)) + ∫ (y : Space), g y * u (i.insertNth y z) -/ rw [integral_add ((a.mul_slow s).integrable.const_mul _) (b.mul_slow s).integrable, integral_const_mul]
    simp only [this]; /-> ⊢ … ≤ (l * reduce i f u z + reduce i g u z) * (l * reduce i f u z + reduce i g u z) -/ linarith [sq_nonneg (l*reduce i f u z-reduce i g u z)]
  rw [← mul_sum] at this; /-> this : 4 * l * ∑ i, rdm₁ u i f g ≤ ∑ i, rdm₁ u i (fun y => l * f y + g y) fun y => l * f y + g y -/ linarith
theorem rdm_abs (p : Pauli up u) (t : Test u) (a : Rapid f) (b : Rapid g) {A B} (ha : ∫ y, f y^2 ≤ A) (hb : ∫ y, g y^2 ≤ B) :
    |∑ i, rdm₁ u i f g - (∫ y, f y*g y)*∫ x, u x^2| ≤ √(A*B)*∫ x, u x^2 := by
  have n : 0 ≤ ∫ x, u x^2 := by positivity
  have := discrim_le_zero (a := A*∫ x, u x^2) (c := B*∫ x, u x^2) (b := -2*(∑ i, rdm₁ u i f g - (∫ y, f y*g y)*∫ x, u x^2)) fun l => by
    --> l : ℝ
    --> ⊢ 0 ≤ (A * ∫ (x : Config (N + 1)), u x ^ 2) * (l * l) + -2 * (∑ i, rdm₁ u i f g - …) * l + B * ∫ (x : Config (N + 1)), u x ^ 2
    have := rdm_cross p t a b l; grw [ha, hb] at this; /-> this : 2 * l * ∑ i, rdm₁ u i f g ≤ ((l ^ 2 * A + 2 * l * ∫ (y : Space), f y * g y) + B) * ∫ (x : Config (N + 1)), u x ^ 2 -/ linarith
  --> this : discrim (A * ∫ (x : Config (N + 1)), u x ^ 2) (-2 * (∑ i, rdm₁ u i f g - (∫ (y : Space), f y * g y) * ∫ (x : Config (N + 1)), u x ^ 2)) (B * ∫ (x : Config (N + 1)), u x ^ 2) ≤ 0
  conv_rhs => rw [← Real.sqrt_sq n, ← Real.sqrt_mul' _ (sq_nonneg _)]
  --> ⊢ … ≤ √(A * B * (∫ (x : Config (N + 1)), u x ^ 2) ^ 2)
  apply Real.abs_le_sqrt; unfold discrim at this; /-> this : … ^ 2 - 4 * (A * ∫ (x : Config (N + 1)), u x ^ 2) * … ≤ 0  ⊢ (∑ i, rdm₁ u i f g - …) ^ 2 ≤ A * B * … -/ linarith
def cmt (g φ ν : Space → ℝ) (u : Config (N+1) → ℝ) := ∑ i, ∫ x, ν (x i)*(u x*Ai g φ i u x)
def Good (g φ ν : Space → ℝ) (m : ℝ) := ∀ (N up : ℕ) (u : Config (N+1) → ℝ), Test u → Pauli up u → |cmt g φ ν u| ≤ m*∫ x, u x^2
theorem Good.mono {m k} (h : Good g φ ν m) (l : m ≤ k) : Good g φ ν k := fun N up u t p => (h N up u t p).trans (by gcongr)
theorem good0 (a : Trial g) (b : Trial φ) (w : Weight₂ ν) (m : Measurable ν) {A B C D} (hA : ∫ y, (ν y*g y)^2 ≤ A) (hB : ∫ y, φ y^2 ≤ B)
    (hC : ∫ y, (ν y*φ y)^2 ≤ C) (hD : ∫ y, g y^2 ≤ D) : Good g φ ν (√(A*B)+√(C*D)) := by
  intro N up u t p
  --> N up : ℕ;  u : Config (N + 1) → ℝ;  t : Test u;  p : Pauli up u
  --> ⊢ |cmt g φ ν u| ≤ (√(A * B) + √(C * D)) * ∫ (x : Config (N + 1)), u x ^ 2
  wlog s : Slow ν generalizing ν
  --> this : ∀ {ν : Space → ℝ}, Weight₂ ν → Measurable ν → ∫ (y : Space), (ν y * g y) ^ 2 ≤ A → ∫ (y : Space), (ν y * φ y) ^ 2 ≤ C → Slow ν → |cmt g φ ν u| ≤ (√(A * B) + √(C * D)) * ∫ (x : Config (N + 1)), u x ^ 2
  --> s : ¬Slow ν
  · let μ (n : ℕ) (y) := if |ν y| ≤ n then ν y else 0
    have s (n) : Slow (μ n) := .of_bounded (Measurable.ite (measurableSet_le (by fun_prop) (by fun_prop)) m (by fun_prop)) n fun y => by simp only [μ]; /-> n : ℕ;  y : Space  ⊢ |if |ν y| ≤ ↑n then ν y else 0| ≤ ↑n -/ split_ifs <;> simp [*]
    have l (n y) : |μ n y| ≤ |ν y| := by simp only [μ]; /-> ⊢ |if |ν y| ≤ ↑n then ν y else 0| ≤ |ν y| -/ split_ifs <;> simp
    have k (n) {g} (a : Trial g) : ∫ y, (μ n y*g y)^2 ≤ ∫ y, (ν y*g y)^2 := integral_mono_of_nonneg (.of_forall fun _ => sq_nonneg _) (by fun_prop) (.of_forall fun y => sq_le_sq.2 (by grw [abs_mul, l, abs_mul]))
    refine le_of_tendsto' (x := atTop) (Tendsto.abs (tendsto_finsetSum _ fun i _ => ?_)) fun n => this (s n).weight₂ (s n).1 ((k n a).trans hA) ((k n b).trans hC) (s n)
    --> i : Fin (N + 1);  x✝ : i ∈ univ
    --> ⊢ Tendsto (fun n => ∫ (x : Config (N + 1)), μ n (x i) * (u x * Ai g φ i u x)) atTop (𝓝 (∫ (x : Config (N + 1)), ν (x i) * (u x * Ai g φ i u x)))
    have T := Ai_trial a b i t; have w1 := w.weight
    --> T : Trial (Ai g φ i u);  w1 : Weight ν
    refine tendsto_integral_of_dominated_convergence (fun x => ‖ν (x i)*(u x*Ai g φ i u x)‖) (fun n => (((s n).1.comp (measurable_pi_apply i)).mul (t.measurable.mul T.measurable)).aestronglyMeasurable) (Integrable.norm (by fun_prop))
      (fun n => .of_forall fun x => by rw [norm_mul, norm_mul (ν _)]; gcongr; exact l _ _) (.of_forall fun x => tendsto_const_nhds.congr' ?_)
    --> x : Config (N + 1)
    --> ⊢ (fun x_1 => ν (x i) * (u x * Ai g φ i u x)) =ᶠ[atTop] fun n => μ n (x i) * (u x * Ai g φ i u x)
    filter_upwards [tendsto_natCast_atTop_atTop.eventually_ge_atTop |ν (x i)|] with n h; /-> n : ℕ;  h : |ν (x i)| ≤ ↑n  ⊢ ν (x i) * (u x * Ai g φ i u x) = μ n (x i) * (u x * Ai g φ i u x) -/ simp [μ, h]
  --> s : Slow ν
  have h1 := rdm_abs p t (f := fun y => ν y*g y) (by fun_prop) b.rapid hA hB
  --> h1 : |∑ i, rdm₁ u i (fun y => ν y * g y) φ - (∫ (y : Space), ν y * g y * φ y) * ∫ (x : Config (N + 1)), u x ^ 2| ≤ √(A * B) * ∫ (x : Config (N + 1)), u x ^ 2
  have h2 := rdm_abs p t (f := fun y => ν y*φ y) (by fun_prop) a.rapid hC hD
  --> h2 : |∑ i, rdm₁ u i (fun y => ν y * φ y) g - (∫ (y : Space), ν y * φ y * g y) * ∫ (x : Config (N + 1)), u x ^ 2| ≤ √(C * D) * ∫ (x : Config (N + 1)), u x ^ 2
  rw [add_mul]; refine le_trans (le_of_eq ?_) ((abs_sub _ _).trans (add_le_add h1 h2))
  --> ⊢ |cmt g φ ν u| = |(∑ i, rdm₁ u i (fun y => ν y * g y) φ - (∫ (y : Space), ν y * g y * φ y) * ∫ (x : Config (N + 1)), u x ^ 2) - (∑ i, rdm₁ u i (fun y => ν y * φ y) g - (∫ (y : Space), ν y * φ y * g y) * ∫ (x : Config (N + 1)), u x ^ 2)|
  simp only [mul_right_comm _ (φ _) (g _), sub_sub_sub_cancel_right, ← sum_sub_distrib, cmt]
  --> ⊢ |∑ i, ∫ (x : Config (N + 1)), ν (x i) * (u x * Ai g φ i u x)| = |∑ x, (rdm₁ u x (fun y => ν y * g y) φ - rdm₁ u x (fun y => ν y * φ y) g)|
  congr 2; ext i
  --> i : Fin (N + 1)  ⊢ … = rdm₁ u i (fun y => ν y * g y) φ - rdm₁ u i (fun y => ν y * φ y) g
  have r {g φ} (a : Trial g) (b : Trial φ) : Integrable fun x => ν (x i)*(u x*tens i g (reduce i φ u) x) := by
    have := tens_trial i a (t.reduce b.weight i).trial; generalize tens i g (reduce i φ u) = w at this; /-> w : Config (N + 1) → ℝ;  this : Trial w  ⊢ Integrable (fun x => ν (x i) * (u x * w x)) volume -/ fun_prop
  simp only [Ai, mul_sub]; rw [integral_sub (r a b) (r b a)]
  --> ⊢ (∫ (a : Config (N + 1)), ν (a i) * (u a * tens i g (reduce i φ u) a)) - ∫ (a : Config (N + 1)), ν (a i) * (u a * tens i φ (reduce i g u) a) = …
  simp only [rdm₁, ← Fin.insertNth_removeNth, tens, reduce]; unfold Fin.removeNth; congr 2 <;> ext <;> ring
theorem Good.shift {c m} (h : Good g φ (fun y => ν y-c) m) (a : Trial g) (b : Trial φ) (w : Weight ν) : Good g φ ν m := fun N up u t p => by
  --> ⊢ |cmt g φ ν u| ≤ m * ∫ (x : Config (N + 1)), u x ^ 2
  refine le_trans (le_of_eq ?_) (h N up u t p)
  --> ⊢ |cmt g φ ν u| = |cmt g φ (fun y => ν y - c) u|
  unfold cmt; congr 2; ext i; have := Ai_trial a b i t; simp only [sub_mul]; isplit; /-> i : Fin (N + 1);  this : Trial (Ai g φ i u)  ⊢ ∫ (x : Config (N + 1)), ν (x i) * (u x * Ai g φ i u x) = (∫ (a : Config (N + 1)), ν (a i) * (u a * Ai g φ i u a)) - c * ∫ (a : Config (N + 1)), u a * Ai g φ i u a -/ simp [Ai_zero1 a b i t]
theorem pairb {u : Config (N+2) → ℝ} (a : Trial g) (b : Trial φ) (t : Test u) (p : Pauli up u) {M : Space → ℝ} (s : Slow M)
    (h : ∀ y, Good g φ (fun x => 1/‖x-y‖) (M y)) (j : Fin (N+2)) : ∑ i, ∫ x, 1/‖x i-x j‖*(u x*Ai g φ i u x) ≤ ∫ x, M (x j)*u x^2 := by
  have T (i) := Ai_trial a b i t
  --> T : ∀ (i : Fin (N + 1 + 1)), Trial (Ai g φ i u)
  rw [Fin.sum_univ_succAbove _ j]; simp only [sub_self, norm_zero, div_zero, zero_mul, integral_zero, zero_add]
  --> ⊢ ∑ i, ∫ (x : Config (N + 2)), 1 / ‖x (j.succAbove i) - x j‖ * (u x * Ai g φ (j.succAbove i) u x) ≤ …
  rw [← integral_finsetSum _ fun i _ => by fun_prop]
  --> ⊢ ∫ (a : Config (N + 2)), ∑ i, 1 / ‖a (j.succAbove i) - a j‖ * (u a * Ai g φ (j.succAbove i) u a) ≤ …
  let S := Slice.several j.succAbove Fin.succAbove_right_injective
  refine S.integral_le (by fun_prop) (by fun_prop) fun x => ?_
  --> x : Config (N + 1 + 1)
  --> ⊢ ∫ (y : Config (N + 1)), ∑ i, 1 / ‖S.put x y (j.succAbove i) - S.put x y j‖ * (u (S.put x y) * Ai g φ (j.succAbove i) u (S.put x y)) ≤ ∫ (y : Config (N + 1)), M (S.put x y j) * u (S.put x y) ^ 2
  have tt := S.test t x
  --> tt : Test fun y => u (S.put x y)
  have pp : Pauli (if j.val < up then up-1 else up) fun y => u (S.put x y) := Slice.several_pauli _ p x fun a b => by
    --> a b : Fin (N + 1)
    --> ⊢ ((↑a < if ↑j < up then up - 1 else up) ↔ ↑b < if ↑j < up then up - 1 else up) → (↑(j.succAbove a) < up ↔ ↑(j.succAbove b) < up)
    simp only [Fin.succAbove, Fin.lt_def]; /-> ⊢ … → (↑(if ↑a.castSucc < ↑j then a.castSucc else a.succ) < up ↔ ↑(if ↑b.castSucc < ↑j then b.castSucc else b.succ) < up) -/ split_ifs <;> simp only [Fin.val_castSucc, Fin.val_succ] at * <;> omega
  have k := (abs_le.1 (h (x j) _ _ _ tt pp)).2
  --> k : (cmt g φ (fun x_1 => 1 / ‖x_1 - x j‖) fun y => u (S.put x y)) ≤ M (x j) * ∫ (x_1 : Config (N + 1)), u (S.put x x_1) ^ 2
  have e (w : Config (N+1) → ℝ) (tw : Test w) (i : Fin (N+1)) : Integrable fun z : Config (N+1) => 1/‖z i-x j‖*(w z*Ai g φ i w z) := by have := Ai_trial a b i tw; /-> this : Trial (Ai g φ i w) -/ fun_prop
  rw [cmt, ← integral_finsetSum _ fun i _ => e _ tt i] at k
  --> k : ∫ (a : Config (N + 1)), ∑ i, 1 / ‖a i - x j‖ * (u (S.put x a) * Ai g φ i (fun y => u (S.put x y)) a) ≤ …
  simpa only [S, put_ins, Ai_eq, Fin.insertNth_apply_same, Fin.insertNth_apply_succAbove, integral_const_mul, Fin.insertNth_update] using k
theorem red_le (t : Test u) (a : Rapid f) (i) : ∫ z, reduce i f u z^2 ≤ (∫ y, f y^2)*∫ x, u x^2 := by
  simp only [sq (reduce _ _ _ _)]; rw [← rdm₁_eq_reduce t.rapid a.weight a.weight, ← Slice.one_rdm]
  --> ⊢ (Slice.one i).rdm u f f ≤ (∫ (y : Space), f y ^ 2) * ∫ (x : Config (N + 1)), u x ^ 2
  exact (Slice.lifts_overlaps _ t.rapid a.weight a.weight).le ((Slice.lifts_sq _ t.rapid).const_mul _) fun x => by
    --> x : Config (N + 1)
    --> ⊢ (∫ (y : Space), f y * (fun y => u ((Slice.one i).put x y)) y) * ∫ (y : Space), f y * (fun y => u ((Slice.one i).put x y)) y ≤ (∫ (y : Space), f y ^ 2) * ∫ (y : Space), (fun y => u ((Slice.one i).put x y)) y ^ 2
    rw [← sq]; /-> ⊢ (∫ (y : Space), f y * (fun y => u ((Slice.one i).put x y)) y) ^ 2 ≤ (∫ (y : Space), f y ^ 2) * ∫ (y : Space), (fun y => u ((Slice.one i).put x y)) y ^ 2 -/ exact cauchy_schwarz a.memLp (Slice.test _ t x).memLp
variable {T : ℕ → Config (N+1) → ℝ}
theorem Bo.tens (h : Bo T) (t : ∀ n, Test (T n)) (a : Rapid g) (b : Rapid f) (i) : Bo fun n => tens i g (reduce i f (T n)) := by
  obtain ⟨C, c⟩ := h.b
  --> C : ℝ;  c : ∀ (n : ℕ), ∫ (x : Config (N + 1)), T n x ^ 2 ≤ C
  refine ⟨fun n => tens_rapid i a ((t n).reduce b.weight i).rapid, (∫ y, g y^2)*((∫ y, f y^2)*C), fun n => ?_⟩
  --> n : ℕ
  --> ⊢ ∫ (x : Config (N + 1)), QM.tens i g (reduce i f (T n)) x ^ 2 ≤ (∫ (y : Space), g y ^ 2) * ((∫ (y : Space), f y ^ 2) * C)
  grw [← c n, ← red_le (t n) b i, ← int_tens i]; /-> ⊢ … ≤ ∫ (x : Config (N + 1)), QM.tens i (fun y => g y ^ 2) (fun z => reduce i f (T n) z ^ 2) x -/ simp [QM.tens, mul_pow]
theorem B1.tens (h : B1 T) (t : ∀ n, Test (T n)) (a : Trial g) (b : Trial f) (i) : B1 fun n => tens i g (reduce i f (T n)) := by
  have r (n) := (t n).reduce b.weight i
  --> r : ∀ (n : ℕ), Test (reduce i f (T n))
  have s (n) := tens_trial i a (r n).trial
  --> s : ∀ (n : ℕ), Trial (QM.tens i g (reduce i f (T n)))
  refine ⟨s, h.v.tens t a.rapid b.rapid i, fun j k => ?_⟩
  --> j : Fin (N + 1);  k : Fin 3  ⊢ Bo fun n => pd (unitOf j k) (QM.tens i g (reduce i f (T n)))
  have d := ae_particle a.ae_differentiableAt i
  --> d : ∀ᵐ (x : Config (N + 1)), DifferentiableAt ℝ g (x i)
  induction j using i.succAboveCases with
  --> ⊢ Bo fun n => pd (unitOf i k) (QM.tens i g (reduce i f (T n)))
  | x => exact (h.v.tens t (g := pd (unit k) g) (by fun_prop) b.rapid i).ae (fun n => by fun_prop) fun n => d.mono fun x d => (pd_tens i (r n) d).1 k
  --> j : Fin N  ⊢ Bo fun n => pd (unitOf (i.succAbove j) k) (QM.tens i g (reduce i f (T n)))
  | p j => exact ((h.d (i.succAbove j) k).tens (fun n => (t n).pd _) a.rapid b.rapid i).ae (fun n => by fun_prop) fun n => d.mono fun x d => by rw [(pd_tens i (r n) d).2, pd_reduce (t n) b.weight]
theorem B1.ai (h : B1 T) (t : ∀ n, Test (T n)) (a : Trial g) (b : Trial φ) : B1 fun n x => ∑ i, Ai g φ i (T n) x := B1.sum _ fun i => by
  --> ⊢ B1 fun n => Ai g φ i (T n)
  unfold Ai; /-> ⊢ B1 fun n x => QM.tens i g (reduce i φ (T n)) x - QM.tens i φ (reduce i g (T n)) x -/ simpa [QM.tens, sub_eq_add_neg] using (h.tens t a b i).add (h.tens t b.neg a i)
theorem qq_Ai (a : Trial g) (b : Trial φ) (t : Test u) {v w : Space → ℝ} (hv : Weight v) (hw : Weight w) (hn : Weight ν) (c k1 k2 : ℝ)
    (h : ∀ f, Test f → (∫ y, φ y*f y)*form₁ v g f - (∫ y, g y*f y)*form₁ v φ f ≤ (∫ y, w y*f y^2) - k1*(∫ y, φ y*f y)^2 + k2*(∫ y, g y*f y)^2) (i) :
    qq (pot c fun y => v y+ν y) u (Ai g φ i u) ≤ (∫ x, w (x i)*u x^2) - k1*rdm₁ u i φ φ + k2*rdm₁ u i g g +
      (∫ x, ν (x i)*(u x*Ai g φ i u x)) + ∑ j, ∫ x, 1/‖x i-x j‖*(u x*Ai g φ i u x) := by
  have T := Ai_trial a b i t
  --> T : Trial (Ai g φ i u)
  have T' (e) := Ai_trial a b i (t.pd e)
  --> T' : ∀ (e : Config (N + 1)), Trial (Ai g φ i (pd e u))
  let o (g φ : Space → ℝ) (x : Config (N+1)) := ∑ k, tens i (pd (unit k) g) (reduce i φ u) x*pd (unitOf i k) u x/2 + v (x i)*(tens i g (reduce i φ u) x*u x)
  have io {g φ} (a : Trial g) (b : Trial φ) : Integrable (o g φ) := by
    have := t.reduce b.weight i; simp only [o]; generalize reduce i φ u = w at this
    --> hw : Weight w✝;  h : ∀ (f : Space → ℝ), Test f → … ≤ (∫ (y : Space), w✝ y * f y ^ 2) - … + …
    --> w : Config N → ℝ;  this : Test w
    --> ⊢ Integrable (fun x => ∑ k, tens i (pd (unit k) g) w x * pd (unitOf i k) u x / 2 + v (x i) * (tens i g w x * u x)) volume
    exact (integrable_finsetSum _ fun k _ => ((tens_rapid i (by fun_prop) this.rapid).mul_slow (t.pd _).slow).integrable.div_const 2).add (by fun_prop)
  have lo {g φ} (a : Trial g) (b : Trial φ) : (Slice.one i).Lifts u (fun f => (∫ y, φ y*f y)*form₁ v g f) (∫ x, o g φ x) := by
    have e (x) : (∫ y, φ y*u ((Slice.one i).put x y))*form₁ v g (fun y => u ((Slice.one i).put x y)) = ∫ y, o g φ ((Slice.one i).put x y) := by
      rw [form₁, ← integral_const_mul]; congr 1; ext y
      --> y : Space
      --> ⊢ … * (∑ k, pd (unit k) g y * pd (unit k) (fun y => u ((Slice.one i).put x y)) y / 2 + v y * (g y * u ((Slice.one i).put x y))) = o g φ ((Slice.one i).put x y)
      simp only [Slice.one_put, ← Fin.insertNth_removeNth, (tins t i _).2, o, tens, Fin.insertNth_apply_same, Fin.insertNth_apply_succAbove, reduce, Fin.sum_univ_three]; ring
    simp only [Slice.Lifts, e]; /-> ⊢ Integrable (fun x => ∫ (y : Space), o g φ ((Slice.one i).put x y)) (Slice.one i).rest ∧ ∫ (x : Config (N + 1)), ∫ (y : Space), o g φ ((Slice.one i).put x y) ∂(Slice.one i).rest = ∫ (x : Config (N + 1)), o g φ x -/ exact Slice.fubini _ (io a b)
  have L := ((lo a b).sub (lo b a)).le (((Slice.lifts_mean _ t.rapid hw).sub ((Slice.lifts_overlaps _ t.rapid b.weight b.weight).const_mul k1)).add ((Slice.lifts_overlaps _ t.rapid a.weight a.weight).const_mul k2))
    fun x => by simpa only [← sq] using h _ (Slice.test (.one i) t x)
  --> L : (∫ (x : Config (N + 1)), o g φ x) - ∫ (x : Config (N + 1)), o φ g x ≤ (∫ (x : Config (N + 1)), w ((Slice.one i).get x) * u x ^ 2) - k1 * (Slice.one i).rdm u φ φ + k2 * (Slice.one i).rdm u g g
  simp only [Slice.one_rdm, Slice.one_get] at L
  --> L : … ≤ (∫ (x : Config (N + 1)), w (x i) * u x ^ 2) - k1 * rdm₁ u i φ φ + k2 * rdm₁ u i g g
  have wp : Weight fun x : Config (N+1) => pot c (fun y => v y+ν y) fun j => x (i.succAbove j) := by unfold pot; /-> ⊢ Weight fun x => c + ∑ i_1, (fun y => v y + ν y) ((fun j => x (i.succAbove j)) i_1) + (∑ i_1, ∑ j, 1 / ‖(fun j => x (i.succAbove j)) i_1 - (fun j => x (i.succAbove j)) j‖) / 2 -/ fun_prop
  have e : qq (pot c fun y => v y+ν y) u (Ai g φ i u) = ∫ x, o g φ x-o φ g x + ν (x i)*(u x*Ai g φ i u x) + ∑ j, 1/‖x i-x j‖*(u x*Ai g φ i u x) +
      (∑ j, ∑ k, pd (unitOf (i.succAbove j) k) u x*Ai g φ i (pd (unitOf (i.succAbove j) k) u) x)/2 + pot c (fun y => v y+ν y) (fun j => x (i.succAbove j))*(u x*Ai g φ i u x) := integral_congr_ae (by
    --> ⊢ bil (pot c fun y => v y + ν y) u (Ai g φ i u) =ᵐ[volume] fun x => o g φ x - o φ g x + ν (x i) * (u x * Ai g φ i u x) + ∑ j, … + (∑ j, ∑ k, pd (unitOf (i.succAbove j) k) u x * Ai g φ i (pd (unitOf (i.succAbove j) k) u) x) / 2 + (pot c (fun y => v y + ν y) fun j => x (i.succAbove j)) * (u x * Ai g φ i u x)
    have r := t.reduce a.weight i; have s := t.reduce b.weight i
    --> r : Test (reduce i g u);  s : Test (reduce i φ u)
    filter_upwards [ae_particle a.ae_differentiableAt i, ae_particle b.ae_differentiableAt i, (tens_trial i a s.trial).ae_differentiableAt, (tens_trial i b r.trial).ae_differentiableAt] with x p q d e
    --> x : Config (N + 1);  p : DifferentiableAt ℝ g (x i);  q : DifferentiableAt ℝ φ (x i)
    --> d : DifferentiableAt ℝ (tens i g (reduce i φ u)) x
    --> e : DifferentiableAt ℝ (tens i φ (reduce i g u)) x
    --> ⊢ bil (pot c fun y => v y + ν y) u (Ai g φ i u) x = …
    rw [bil, Fin.sum_univ_succAbove _ i, pot_ins _ _ i, ← sum_mul]; unfold Ai
    simp only [pd_sub d e, pd_tens i s p, pd_tens i r q, pd_reduce t a.weight, pd_reduce t b.weight, o, Fin.sum_univ_three]; ring)
  have i1 := io a b; have i2 := io b a
  --> i1 : Integrable (o g φ) volume;  i2 : Integrable (o φ g) volume
  have i3 := (wp.mul_rapid (t.rapid.mul_slow T.slow)).integrable
  --> i3 : Integrable (fun x => (pot c (fun y => v y + ν y) fun j => x (i.succAbove j)) * (u x * Ai g φ i u x)) volume
  rw [e, integral_add _ i3, Ai_zero a b i t] <;> generalize o g φ = o1, o φ g = o2 at i1 i2 L
  --> o1 o2 : Config (N + 1) → ℝ;  i1 : Integrable o1 volume;  i2 : Integrable o2 volume
  --> L : (∫ (x : Config (N + 1)), o1 x) - ∫ (x : Config (N + 1)), o2 x ≤ …
  --> ⊢ (∫ (a : Config (N + 1)), o1 a - o2 a + ν (a i) * (u a * Ai g φ i u a) + ∑ j, 1 / ‖a i - a j‖ * (u a * Ai g φ i u a) + (∑ j, ∑ k, pd (unitOf (i.succAbove j) k) u a * Ai g φ i (pd (unitOf (i.succAbove j) k) u) a) / 2) + 0 ≤ …
  · isplit; simp only [fun e => Ai_zero1 a b i (t.pd e), sum_const_zero]; /-> ⊢ ((((∫ (a : Config (N + 1)), o1 a) - ∫ (a : Config (N + 1)), o2 a) + ∫ (a : Config (N + 1)), ν (a i) * (u a * Ai g φ i u a)) + ∑ i_1, ∫ (a : Config (N + 1)), 1 / ‖a i - a i_1‖ * (u a * Ai g φ i u a)) + 0 / 2 + 0 ≤ (… + ∫ (a : Config (N + 1)), ν (a i) * (u a * Ai g φ i u a)) + ∑ i_1, ∫ (a : Config (N + 1)), 1 / ‖a i - a i_1‖ * (u a * Ai g φ i u a) -/ linarith
  --> o1 o2 : Config (N + 1) → ℝ;  i1 : Integrable o1 volume;  i2 : Integrable o2 volume
  --> L : (∫ (x : Config (N + 1)), o1 x) - ∫ (x : Config (N + 1)), o2 x ≤ …
  --> ⊢ Integrable (fun x => o1 x - o2 x + ν (x i) * (u x * Ai g φ i u x) + ∑ j, … + (∑ j, ∑ k, pd (unitOf (i.succAbove j) k) u x * Ai g φ i (pd (unitOf (i.succAbove j) k) u) x) / 2) volume
  · fun_prop
end QM
end
end

-- Module Mb
def Mb.Facts : Prop :=
  (((Numerics.«mR» (0 : ℕ)) ≤ (0 : ℝ)) ∧ (((3 : ℝ) ≤ (Numerics.«mR» (Numerics.«mn»))) ∧ ((0 : ℝ) < (Numerics.«mY» (Numerics.«yn»))))) ∧
  (∀ «j» : ℕ, «j» < (Numerics.«mn») → (((0 : ℝ) ≤ (Numerics.«mR» «j»)) ∧ ((Numerics.«mR» «j») ≤ (Numerics.«mR» («j» + (1 : ℕ)))))) ∧
  (∀ … (the rest restates the numerics in Lean)
section
noncomputable section
namespace QM
open Finset Numerics
def fq (q : ℕ) (c x : Space) := (if q = 0 then 1 else gp ‖x-c‖)*Real.exp (-13*‖x-c‖)
theorem fq_b (q c x) {R : ℝ} (h : R ≤ ‖x-c‖) : fq q c x^2 ≤ 2000000000000000000*Real.exp (-23*R)*e1 c x := by
  unfold fq e1; have p := norm_nonneg (x-c); generalize ‖x-c‖ = r at *
  --> r : ℝ;  h : R ≤ r;  p : 0 ≤ r
  --> ⊢ ((if q = 0 then 1 else gp r) * Real.exp (-13 * r)) ^ 2 ≤ … * Real.exp (-1 * r)
  have : |if q = 0 then 1 else gp r| ≤ 1.1e9*Real.exp r := by
    have := Real.add_one_le_exp r
    --> this : r + 1 ≤ Real.exp r
    split_ifs; /-> h✝ : q = 0  ⊢ |1| ≤ 11e8 * Real.exp r -/ (simp; /-> ⊢ 1 ≤ 11e8 * Real.exp r -/ linarith)
    --> h✝ : ¬q = 0  ⊢ |gp r| ≤ 11e8 * Real.exp r
    linarith [gp_b r, show |r-0.000068| ≤ r+0.000068 by rw [abs_le]; /-> ⊢ -(r + 68e-6) ≤ r - 68e-6 ∧ r - 68e-6 ≤ r + 68e-6 -/ constructor <;> linarith]
  grw [mul_pow, ← sq_abs (ite _ _ _), this]
  --> ⊢ (11e8 * Real.exp r) ^ 2 * Real.exp (-13 * r) ^ 2 ≤ …
  simp only [mul_pow, mul_assoc, ← Real.exp_nat_mul, ← Real.exp_add]; gcongr ?_*Real.exp ?_
  --> ⊢ 11e8 ^ 2 ≤ 2000000000000000000
  · norm_num
  --> ⊢ ↑2 * r + ↑2 * (-13 * r) ≤ -23 * R + -1 * r
  · push_cast; /-> ⊢ 2 * r + 2 * (-13 * r) ≤ -23 * R + -1 * r -/ linarith
theorem fq_m (h : Mb.Facts) (q c) (x) (n : x ≠ c) : fq q c x^2 ≤ ∑ j ∈ range mn, (mH q j-mH q (j+1))*(st (mR (j+1)) ‖x-c‖/‖x-c‖)+meps*e1 c x := by
  have p := norm_sub_pos_iff.2 n
  --> p : 0 < ‖x - c‖
  obtain ⟨⟨r0, r3, -⟩, inc, -⟩ := h
  --> r0 : mR 0 ≤ 0;  r3 : 3 ≤ mR mn;  inc : ∀ j < mn, 0 ≤ mR j ∧ mR j ≤ mR (j + 1)
  have ab (n) : ∑ j ∈ range n, (mH q j-mH q (j+1))*(st (mR (j+1)) ‖x-c‖/‖x-c‖) = ∑ j ∈ range n, mH q j*(st (mR (j+1)) ‖x-c‖-st (mR j) ‖x-c‖)/‖x-c‖-mH q n*st (mR n) ‖x-c‖/‖x-c‖ := by
    induction n with
    --> n : x ≠ c  ⊢ ∑ j ∈ range 0, … = ∑ j ∈ range 0, … - mH q 0 * st (mR 0) ‖x - c‖ / ‖x - c‖
    | zero => simp [st, (r0.trans_lt p).not_ge]
    --> i : ∑ j ∈ range n, (mH q j - mH q (j + 1)) * (st (mR (j + 1)) ‖x - c‖ / ‖x - c‖) = ∑ j ∈ range n, mH q j * (st (mR (j + 1)) ‖x - c‖ - st (mR j) ‖x - c‖) / ‖x - c‖ - mH q n * st (mR n) ‖x - c‖ / ‖x - c‖
    --> ⊢ ∑ j ∈ range (n + 1), … = ∑ j ∈ range (n + 1), … - mH q (n + 1) * st (mR (n + 1)) ‖x - c‖ / ‖x - c‖
    | succ n i => simp only [sum_range_succ, i]; /-> ⊢ ∑ j ∈ range n, … - mH q n * st (mR n) ‖x - c‖ / ‖x - c‖ + (mH q n - mH q (n + 1)) * (st (mR (n + 1)) ‖x - c‖ / ‖x - c‖) = ∑ j ∈ range n, mH q j * (st (mR (j + 1)) ‖x - c‖ - st (mR j) ‖x - c‖) / ‖x - c‖ + mH q n * (st (mR (n + 1)) ‖x - c‖ - st (mR n) ‖x - c‖) / ‖x - c‖ - … -/ ring
  rw [ab, show mH q mn = 0 by simp [mH], zero_mul, zero_div, sub_zero]
  --> ⊢ fq q c x ^ 2 ≤ ∑ j ∈ range mn, mH q j * (st (mR (j + 1)) ‖x - c‖ - st (mR j) ‖x - c‖) / ‖x - c‖ + meps * e1 c x
  have nn (j) (m : j ∈ range mn) : 0 ≤ mH q j*(st (mR (j+1)) ‖x-c‖-st (mR j) ‖x-c‖)/‖x-c‖ := by
    obtain ⟨a, b⟩ := inc j (mem_range.1 m); have := a.trans b
    --> a : 0 ≤ mR j;  b : mR j ≤ mR (j + 1);  this : 0 ≤ mR (j + 1)
    exact div_nonneg (mul_nonneg (by unfold mH; positivity) (by unfold st; split_ifs <;> linarith)) p.le
  rcases le_total ‖x-c‖ (mR mn) with l | l
  swap; /-> l : mR mn ≤ ‖x - c‖ -/ exact le_add_of_nonneg_of_le (sum_nonneg nn) ((fq_b q c x (r3.trans l)).trans (by norm_num [meps]))
  --> l : ‖x - c‖ ≤ mR mn
  refine le_add_of_le_of_nonneg ?_ (by unfold meps e1; /-> ⊢ 0 ≤ 2000000000000000000 * Real.exp (-69) * Real.exp (-1 * ‖x - c‖) -/ positivity)
  --> ⊢ fq q c x ^ 2 ≤ ∑ j ∈ range mn, mH q j * (st (mR (j + 1)) ‖x - c‖ - st (mR j) ‖x - c‖) / ‖x - c‖
  unfold fq; clear ab; generalize ‖x-c‖ = r at *
  --> r : ℝ;  p : 0 < r;  nn : ∀ j ∈ range mn, 0 ≤ mH q j * (st (mR (j + 1)) r - st (mR j) r) / r
  --> l : r ≤ mR mn
  --> ⊢ ((if q = 0 then 1 else gp r) * Real.exp (-13 * r)) ^ 2 ≤ ∑ j ∈ range mn, mH q j * (st (mR (j + 1)) r - st (mR j) r) / r
  obtain ⟨j, m, a, b⟩ : ∃ j < mn, mR j < r ∧ r ≤ mR (j+1) := by
    obtain ⟨j, -, m, a, b⟩ := cellx (r := 0) (fun j => if r ≤ mR j then 1 else 0) (Nat.zero_le mn) (by simp [(r0.trans_lt p).not_ge]) (by simp [l])
    --> j : ℕ;  m : j < mn;  a : (if r ≤ mR j then 1 else 0) ≤ 0;  b : 0 < if r ≤ mR (j + 1) then 1 else 0
    exact ⟨j, m, by grind, by grind⟩
  refine le_trans ?_ (single_le_sum nn (mem_range.2 m))
  --> ⊢ ((if q = 0 then 1 else gp r) * Real.exp (-13 * r)) ^ 2 ≤ mH q j * (st (mR (j + 1)) r - st (mR j) r) / r
  rw [st, st, if_pos b, if_neg a.not_ge, mH, if_pos m, sub_zero, mul_one, le_div_iff₀' p]
  --> ⊢ r * … ≤ mR (j + 1) * ((if q = 0 then 1 else max (-nGP (max (mR (j + 1)) 68e-6)) (nGP (max (mR j) 68e-6)) + 1100000000 * max 0 (68e-6 - mR j)) * Real.exp (-13 * mR j)) ^ 2
  refine mul_le_mul b ?_ (sq_nonneg _) (by linarith)
  --> ⊢ ((if q = 0 then 1 else gp r) * Real.exp (-13 * r)) ^ 2 ≤ ((if q = 0 then 1 else max (-nGP (max (mR (j + 1)) 68e-6)) (nGP (max (mR j) 68e-6)) + 1100000000 * max 0 (68e-6 - mR j)) * Real.exp (-13 * mR j)) ^ 2
  rw [mul_pow, mul_pow, ← sq_abs (ite _ _ _)]; gcongr ?_^2*Real.exp ?_^2
  swap; /-> ⊢ -13 * r ≤ -13 * mR j -/ linarith
  --> ⊢ |if q = 0 then 1 else gp r| ≤ if q = 0 then 1 else …
  split_ifs; /-> h✝ : q = 0  ⊢ |1| ≤ 1 -/ simp
  --> h✝ : ¬q = 0
  --> ⊢ |gp r| ≤ max (-nGP (max (mR (j + 1)) 68e-6)) (nGP (max (mR j) 68e-6)) + 1100000000 * max 0 (68e-6 - mR j)
  have g (s) : nGP (max s 0.000068) = gp (max s 0.000068) := (gp_out (le_max_right _ _)).symm
  rw [g, g]
  --> ⊢ |gp r| ≤ max (-gp (max (mR (j + 1)) 68e-6)) (gp (max (mR j) 68e-6)) + 1100000000 * max 0 (68e-6 - mR j)
  have : |r-max r 0.000068| ≤ max 0 (0.000068-mR j) := by rw [abs_le]; /-> ⊢ -max 0 (68e-6 - mR j) ≤ r - max r 68e-6 ∧ r - max r 68e-6 ≤ max 0 (68e-6 - mR j) -/ grind
  linarith [absb ⟨gp_anti (max_le_max_right 0.000068 b), gp_anti (max_le_max_right 0.000068 a.le)⟩, gp_l r (max r 0.000068), abs_sub_abs_le_abs_sub (gp r) (gp (max r 0.000068))]
theorem mR0 (h : Mb.Facts) {j} (m : j ∈ range mn) : 0 ≤ mR (j+1) := (h.2.1 j (mem_range.1 m)).elim le_trans
theorem fq_S (h : Mb.Facts) (q c) : ∫ x, fq q c x^2 ≤ mS q := by
  simpa only [one_mul, one_pow, e1_i, mS] using majJ (.const 1) (J := fun j => 2*Real.pi*mR (j+1)^2) (fq_m h q c) fun j m => by simpa using st_S c (mR0 h m)
theorem fq0 : fq 0 = ph := by ext; /-> x✝¹ x✝ : Space  ⊢ fq 0 x✝¹ x✝ = ph x✝¹ x✝ -/ simp [fq, ph]
theorem fq1 : fq 1 = gg := by ext; /-> x✝¹ x✝ : Space  ⊢ fq 1 x✝¹ x✝ = gg x✝¹ x✝ -/ simp [fq, gg]
theorem goodM (h : Mb.Facts) (c y : Space) : Good (gg c) (ph c) (fun x => 1/‖x-y‖) (ra 80 ‖y-c‖+mc) := by
  have G (k : ℝ) (J : ℕ → ℝ) (j : ∀ q, ∫ x, ((1/‖x-y‖-k)*fq q c x)^2 ≤ J q) : Good (gg c) (ph c) (fun x => 1/‖x-y‖) (√(J 1*mS 0)+√(J 0*mS 1)) :=
    (good0 (ν := fun x => 1/‖x-y‖-k) (gg_t c) (ph_t c) (by fun_prop) (by fun_prop) (fq1 ▸ j 1) (fq0 ▸ fq_S h 0 c) (fq0 ▸ j 0) (fq1 ▸ fq_S h 1 c)).shift (gg_t c) (ph_t c) (by fun_prop)
  have H {k u v : ℝ} (k0 : 0 ≤ k) (u0 : 0 ≤ u) (v0 : 0 < v) (a : u ≤ 1/‖y-c‖) (b : v ≤ ‖y-c‖) : Good (gg c) (ph c) (fun x => 1/‖x-y‖) (mm k u (1/v)) := G (k/‖y-c‖) (mJ · k u (1/v)) fun q => by
    --> k u v : ℝ;  k0 : 0 ≤ k;  u0 : 0 ≤ u;  v0 : 0 < v;  a : u ≤ 1 / ‖y - c‖;  b : v ≤ ‖y - c‖;  q : ℕ
    --> ⊢ ∫ (x : Space), ((1 / ‖x - y‖ - k / ‖y - c‖) * fq q c x) ^ 2 ≤ mJ q k u (1 / v)
    refine (majJ (by fun_prop) (fq_m h q c) fun j m => st_J (norm_sub_pos_iff.1 (v0.trans_le b)) k (mR0 h m)).trans (add_le_add (sum_le_sum fun j m => ?_) ?_)
    --> j : ℕ;  m : j ∈ range mn
    --> ⊢ (mH q j - mH q (j + 1)) * (4 * Real.pi * KF k (mR (j + 1) / ‖y - c‖)) ≤ mh (4 * Real.pi * nKF k (mR (j + 1) * u)) (4 * Real.pi * nKF k (mR (j + 1) * (1 / v))) (mH q j - mH q (j + 1))
    · have := mR0 h m
      --> this : 0 ≤ mR (j + 1)
      rw [mul_comm, div_eq_mul_one_div]; /-> ⊢ 4 * Real.pi * KF k (mR (j + 1) * (1 / ‖y - c‖)) * (mH q j - mH q (j + 1)) ≤ … -/ apply mh_le <;> gcongr _*?_ <;> exact KF_mono k (by positivity) (by gcongr)
    --> ⊢ meps * ∫ (x : Space), (1 / ‖x - y‖ - k / ‖y - c‖) ^ 2 * e1 c x ≤ meps * (8 * Real.pi * (1 + (k * (1 / v)) ^ 2))
    · refine mul_le_mul_of_nonneg_left ((e1_j c y (by positivity)).trans ?_) (by unfold meps; /-> ⊢ 0 ≤ 2000000000000000000 * Real.exp (-69) -/ positivity)
      --> ⊢ 8 * Real.pi * (1 + (k / ‖y - c‖) ^ 2) ≤ 8 * Real.pi * (1 + (k * (1 / v)) ^ 2)
      rw [mul_one_div]; /-> ⊢ 8 * Real.pi * (1 + (k / ‖y - c‖) ^ 2) ≤ 8 * Real.pi * (1 + (k / v) ^ 2) -/ gcongr
  obtain ⟨⟨-, -, y0⟩, -, h1, h2, h3, -⟩ := h
  --> y0 : 0 < mY yn
  --> h1 : ∀ i < yn, 0 < mY i ∧ 0 ≤ mka i ∧ mm (mka i) (1 / mY (i + 1)) (1 / mY i) ≤ ra 80 (mY (i + 1)) + mc
  --> h2 : mm 1 0 (1 / mY yn) ≤ mc
  --> h3 : √(2000000000000000000 * (8 * Real.pi) * mS 0) + √(2000000000000000000 * (8 * Real.pi) * mS 1) ≤ ra 80 (mY 0) + mc
  rcases le_total ‖y-c‖ (mY 0) with l | l
  --> l : ‖y - c‖ ≤ mY 0
  · refine (G 0 (fun _ => _) fun q => ?_).mono (h3.trans (by grw [raA 80 l]))
    --> q : ℕ  ⊢ ∫ (x : Space), ((1 / ‖x - y‖ - 0) * fq q c x) ^ 2 ≤ 2000000000000000000 * (8 * Real.pi)
    refine (majJ (c := c) (n := 0) (h := 0) (R := 0) (J := 0) (ε := 2000000000000000000) (by fun_prop) (fun x _ => by simpa using fq_b q c x (norm_nonneg _)) (by simp)).trans ?_
    --> ⊢ ∑ j ∈ range 0, 0 j * 0 j + 2000000000000000000 * ∫ (x : Space), (1 / ‖x - y‖ - 0) ^ 2 * e1 c x ≤ 2000000000000000000 * (8 * Real.pi)
    grw [e1_j c y le_rfl]; /-> ⊢ ∑ j ∈ range 0, 0 j * 0 j + 2000000000000000000 * (8 * Real.pi * (1 + 0 ^ 2)) ≤ 2000000000000000000 * (8 * Real.pi) -/ simp
  --> l : mY 0 ≤ ‖y - c‖
  rcases le_or_gt (mY yn) ‖y-c‖ with m | m
  --> m : mY yn ≤ ‖y - c‖
  · exact (H zero_le_one le_rfl y0 (by positivity) m).mono (le_add_of_nonneg_of_le (ra0 _ _) h2)
  --> m : ‖y - c‖ < mY yn
  obtain ⟨i, -, n, a, b⟩ := cellx mY (Nat.zero_le _) l m
  --> i : ℕ;  n : i < yn;  a : mY i ≤ ‖y - c‖;  b : ‖y - c‖ < mY (i + 1)
  obtain ⟨p, k, e⟩ := h1 i n
  --> p : 0 < mY i;  k : 0 ≤ mka i;  e : mm (mka i) (1 / mY (i + 1)) (1 / mY i) ≤ ra 80 (mY (i + 1)) + mc
  exact (H k (one_div_nonneg.2 (by linarith)) p (one_div_le_one_div_of_le (by linarith) b.le) a).mono (e.trans (by grw [raA 80 b.le]))
end QM
end
end

-- Module Lo
section
noncomputable section
namespace QM
open Finset Numerics Filter Topology
def vo (y : Space) := -∑ a ∈ range 4, nZ (a+1)*(1/‖y-nP (a+1)‖)
@[fun_prop] theorem vo_w : Weight vo := by unfold vo; fun_prop
def v1 (y : Space) := v0 (nP 0) y+vo y
theorem pot_v1 {N} (c d) (x : Config N) : pot c v1 x = pot d vn x+13*WW x+(c-d) := by
  have e (y) : v1 y = vn y+13*(om ‖y-nP 0‖/‖y-nP 0‖) := by rw [vn, sum_range_succ']; simp only [v1, v0, vo, mul_one_div, nZz]; /-> ⊢ (13 * om ‖y - nP 0‖ - 13) / ‖y - nP 0‖ + -∑ x ∈ range 4, nZ (x + 1) / ‖y - nP (x + 1)‖ = -(∑ x ∈ range 4, nZ (x + 1) / ‖y - nP (x + 1)‖ + 13 / ‖y - nP 0‖) + 13 * (om ‖y - nP 0‖ / ‖y - nP 0‖) -/ ring
  simp only [pot, e, sum_add_distrib, ← mul_sum, WW]; /-> ⊢ c + (∑ x_1, vn (x x_1) + 13 * ∑ i, om ‖x i - nP 0‖ / ‖x i - nP 0‖) + (∑ i, ∑ j, 1 / ‖x i - x j‖) / 2 = d + ∑ x_1, vn (x x_1) + (∑ i, ∑ j, 1 / ‖x i - x j‖) / 2 + 13 * ∑ i, om ‖x i - nP 0‖ / ‖x i - nP 0‖ + (c - d) -/ ring
theorem qq_v1 (c d) {u : Config 26 → ℝ} (t : Trial u) : qq (pot c v1) u u = qq (pot d vn) u u+13*(∫ x, WW x*u x^2)+(c-d)*∫ x, u x^2 := by
  rw [qq_self (pot_w _ (by unfold v1; fun_prop)) t, qq_self (pot_w _ vn_w) t]; simp only [pot_v1 c d, add_mul, mul_assoc]; isplit; /-> ⊢ kin u / 2 + (((∫ (a : Config 26), pot d vn a * u a ^ 2) + 13 * ∫ (a : Config 26), WW a * u a ^ 2) + (c - d) * ∫ (a : Config 26), u a ^ 2) = ((kin u / 2 + ∫ (a : Config 26), pot d vn a * u a ^ 2) + …) + (c - d) * ∫ (a : Config 26), u a ^ 2 -/ ring
theorem NN_eq (u) : 4*Real.pi*NN u = ∑ i, rdm₁ u i (ph (nP 0)) (ph (nP 0)) := by
  obtain ⟨s, h, e⟩ : ∃ s, 4*Real.pi*(s*s) = 1 ∧ ∀ x, solidHarmonic 0 0 x = s := ⟨_, by rw [← mul_inv, Real.mul_self_sqrt (x := 4*Real.pi) (by positivity)]; field_simp, fun x => (by simp [solidHarmonic, legendreFactor] : solidHarmonic 0 0 x = (√(4*Real.pi))⁻¹)⟩
  have k (x) : timesHarmonic ek 0 0 (x-nP 0) = s*ph (nP 0) x := by simp [timesHarmonic, e, ek, ph, mul_comm]
  rw [NN, mul_sum]; refine sum_congr rfl fun i _ => ?_
  --> i : Fin 26;  x✝ : i ∈ univ
  --> ⊢ (4 * Real.pi * rdm₁ u i (fun x => timesHarmonic ek 0 0 (x - nP 0)) fun x => timesHarmonic ek 0 0 (x - nP 0)) = rdm₁ u i (ph (nP 0)) (ph (nP 0))
  simp only [rdm₁, k, mul_assoc s, integral_const_mul, mul_left_comm (_*u _) s]
  --> ⊢ 4 * Real.pi * (s * (s * ∫ (a : Config 26), ph (nP 0) (a i) * u a * ∫ (a_1 : Space), ph (nP 0) a_1 * u (Function.update a i a_1))) = ∫ (x : Config 26), ph (nP 0) (x i) * u x * ∫ (y : Space), ph (nP 0) y * u (Function.update x i y)
  rw [← mul_assoc s, ← mul_assoc, h, one_mul]
def EX := 2*mS 1/kk+26*mc+∑ a ∈ range 4, nZ (a+1)*(ra 80 (nD (a+1) 0)+mc)
theorem comm_b (M : Mb.Facts) (k0 : 0 < kk) (c) {u : Config 26 → ℝ} (t : Test u) (p : Pauli 13 u) (n : ∫ x, u x^2 = 1) :
    qq (pot c v1) u (fun x => ∑ i, Ai (gg (nP 0)) (ph (nP 0)) i u x) ≤ kk*(∫ x, WW x*u x^2)-(4394-1709200000/kk)*(4*Real.pi*NN u)+(∑ i, ∫ x, ra 80 ‖x i-nP 0‖*u x^2)+EX := by
  have a := gg_t (nP 0); have b := ph_t (nP 0)
  --> a : Trial (gg (nP 0));  b : Trial (ph (nP 0))
  have T (i : Fin 26) := Ai_trial a b i t
  --> T : ∀ (i : Fin 26), Trial (Ai (gg (nP 0)) (ph (nP 0)) i u)
  have e := form_sum_sum (S := SS 13 (pot c v1)) (pot_w _ (by unfold v1; fun_prop)) {()} univ (fun _ => 1) (fun _ => 1) (fun _ _ => t.trial) fun i _ => T i
  --> e : (form (SS 13 (pot c v1)) (fun x => ∑ i ∈ {()}, 1 * u x) fun x => ∑ j, 1 * Ai (gg (nP 0)) (ph (nP 0)) j u x) = ∑ i ∈ {()}, ∑ j, 1 * form (SS 13 (pot c v1)) u (Ai (gg (nP 0)) (ph (nP 0)) j u) * 1
  simp only [sum_singleton, one_mul, mul_one, ← qq_form] at e
  --> e : (qq (pot c v1) (fun x => u x) fun x => ∑ x_1, Ai (gg (nP 0)) (ph (nP 0)) x_1 u x) = ∑ x, qq (pot c v1) u (Ai (gg (nP 0)) (ph (nP 0)) x u)
  refine e.trans_le ((sum_le_sum fun i _ => qq_Ai a b t (v0_w (nP 0)) (by fun_prop) vo_w c _ _ (fun f t => green1 (nP 0) k0 t _ _ rfl rfl) i).trans ?_)
  --> ⊢ ∑ i, (((∫ (x : Config (25 + 1)), kk * (om ‖x i - nP 0‖ / ‖x i - nP 0‖) * u x ^ 2) - (4394 - 17092e5 / kk) * rdm₁ u i (ph (nP 0)) (ph (nP 0)) + 1 / kk * rdm₁ u i (gg (nP 0)) (gg (nP 0)) + ∫ (x : Config (25 + 1)), vo (x i) * (u x * Ai (gg (nP 0)) (ph (nP 0)) i u x)) + ∑ j, ∫ (x : Config (25 + 1)), 1 / ‖x i - x j‖ * (u x * Ai (gg (nP 0)) (ph (nP 0)) i u x)) ≤ …
  have h1 := sum_le_sum (s := univ) fun (j : Fin 26) _ => pairb (N := 24) a b t p (by fun_prop) (goodM M (nP 0)) j
  --> h1 : ∑ i, ∑ i_1, ∫ (x : Config (24 + 2)), 1 / ‖x i_1 - x i‖ * (u x * Ai (gg (nP 0)) (ph (nP 0)) i_1 u x) ≤ ∑ i, ∫ (x : Config (24 + 2)), (ra 80 ‖x i - nP 0‖ + mc) * u x ^ 2
  rw [sum_comm] at h1
  --> h1 : ∑ y, ∑ x, ∫ (x_1 : Config (24 + 2)), 1 / ‖x_1 y - x_1 x‖ * (u x_1 * Ai (gg (nP 0)) (ph (nP 0)) y u x_1) ≤ …
  conv_rhs at h1 => simp (disch := fun_prop) only [add_mul, integral_add, integral_const_mul, n, sum_add_distrib, sum_const, card_fin, nsmul_eq_mul]
  --> h1 : … ≤ (∑ x, ∫ (a : Config (24 + 2)), ra 80 ‖a x - nP 0‖ * u a ^ 2) + ↑26 * (mc * 1)
  have h2 := rdm_le p t.rapid a.rapid
  --> h2 : ∑ i, rdm₁ u i (gg (nP 0)) (gg (nP 0)) ≤ (2 * ∫ (y : Space), gg (nP 0) y ^ 2) * ∫ (x : Config (25 + 1)), u x ^ 2
  rw [n] at h2; grw [show ∫ y, gg (nP 0) y^2 ≤ mS 1 from fq1 ▸ fq_S M 1 _] at h2
  --> h2 : ∑ i, rdm₁ u i (gg (nP 0)) (gg (nP 0)) ≤ 2 * mS 1 * 1
  have h3 : ∑ i, ∫ x, vo (x i)*(u x*Ai (gg (nP 0)) (ph (nP 0)) i u x) ≤ ∑ a ∈ range 4, nZ (a+1)*(ra 80 (nD (a+1) 0)+mc) := by
    simp only [vo, neg_mul, sum_mul, mul_assoc]; isplit
    --> ⊢ ∑ x, -∑ x_1 ∈ range 4, nZ (x_1 + 1) * ∫ (a : Config 26), 1 / ‖a x - nP (x_1 + 1)‖ * (u a * Ai (gg (nP 0)) (ph (nP 0)) x u a) ≤ …
    rw [sum_neg_distrib, sum_comm, ← sum_neg_distrib]; refine sum_le_sum fun a _ => ?_
    --> a : ℕ;  x✝ : a ∈ range 4
    --> ⊢ -∑ x, nZ (a + 1) * ∫ (a_1 : Config 26), 1 / ‖a_1 x - nP (a + 1)‖ * (u a_1 * Ai (gg (nP 0)) (ph (nP 0)) x u a_1) ≤ …
    rw [← mul_sum, ← mul_neg, nD_eq]; /-> ⊢ nZ (a + 1) * -∑ i, ∫ (a_1 : Config 26), 1 / ‖a_1 i - nP (a + 1)‖ * (u a_1 * Ai (gg (nP 0)) (ph (nP 0)) i u a_1) ≤ nZ (a + 1) * (ra 80 ‖nP (a + 1) - nP 0‖ + mc) -/ refine mul_le_mul_of_nonneg_left ((neg_le_abs _).trans ((goodM M _ _ 25 13 u t p).trans (by rw [n, mul_one]))) (nZ0 _)
  have h4 : ∫ x, WW x*u x^2 = ∑ i, ∫ x, om ‖x i-nP 0‖/‖x i-nP 0‖*u x^2 := by simp only [WW, sum_mul]; /-> ⊢ ∫ (x : Config 26), ∑ i, … = ∑ i, ∫ (x : Config 26), om ‖x i - nP 0‖ / ‖x i - nP 0‖ * u x ^ 2 -/ isplit
  rw [NN_eq, h4, EX, show (1.7092e9:ℝ) = 1709200000 by norm_num]
  --> ⊢ ∑ i, ((… - (4394 - 1709200000 / kk) * rdm₁ u i (ph (nP 0)) (ph (nP 0)) + … + …) + …) ≤ ((kk * ∑ i, ∫ (x : Config 26), om ‖x i - nP 0‖ / ‖x i - nP 0‖ * u x ^ 2) - (4394 - 1709200000 / kk) * ∑ i, rdm₁ u i (ph (nP 0)) (ph (nP 0)) + …) + (2 * mS 1 / kk + 26 * mc + ∑ a ∈ range 4, nZ (a + 1) * (ra 80 (nD (a + 1) 0) + mc))
  simp only [sum_add_distrib, sum_sub_distrib, mul_assoc kk, integral_const_mul, ← mul_sum]
  push_cast at h1; /-> h1 : ∑ x, ∑ x_1, ∫ (x_2 : Config 26), 1 / ‖x_2 x - x_2 x_1‖ * (u x_2 * Ai (gg (nP 0)) (ph (nP 0)) x u x_2) ≤ (∑ x, ∫ (a : Config 26), ra 80 ‖a x - nP 0‖ * u a ^ 2) + 26 * (mc * 1)  ⊢ (long) -/ linear_combination h1+h3+1/kk*h2
theorem lower (F : Fn.Facts) (M : Mb.Facts) (O : Ons.Facts) (C : Co.Facts) (h : One.Facts) (k0 : 0 < kk) (k1 : 13 ≤ |lam| * kk) {c d}
    (g : Gr 13 (pot (N := 26) c v1)) (g0 : Gr 13 (pot (N := 26) d vn)) : 0 ≤ -d+(KO 1+∑ a ∈ range 5, TR (5*1+a))+|lam| * EX+|lam| * kk*(d-c)/13 := by
  choose T t p n q using fun n : ℕ => g.near (1/(n+1)) (by positivity)
  --> T : ℕ → (Fin 26 → Space) → ℝ;  t : ∀ (n : ℕ), Test (T n);  p : ∀ (n : ℕ), Pauli 13 (T n)
  --> n : ∀ (n : ℕ), ∫ (x : Fin 26 → Space), T n x ^ 2 = 1
  --> q : ∀ (n : ℕ), qq (pot c v1) (T n) (T n) ≤ 1 / (↑n + 1)
  have nr : Near 13 (pot c v1) T := ⟨fun k => (t k).trial, p, fun k => by rw [n]; simp, squeeze_zero (fun k => g.pos _ (t k).trial (p k)) q tendsto_one_div_add_atTop_nhds_zero_nat⟩
  have S := nr.stat g ((nr.b1 g.mild).ai t (gg_t (nP 0)) (ph_t (nP 0))) fun k => Ai_pauli (p k)
  --> S : Tendsto (fun n => qq (pot c v1) (T n) fun x => ∑ i, Ai (gg (nP 0)) (ph (nP 0)) i (T n) x) atTop (𝓝 0)
  have L := (S.const_mul |lam|).sub (nr.q.const_mul (|lam| * kk/13))
  --> L : Tendsto (fun x => (|lam| * qq (pot c v1) (T x) fun x_1 => ∑ i, Ai (gg (nP 0)) (ph (nP 0)) i (T x) x_1) - |lam| * kk / 13 * qq (pot c v1) (T x) (T x)) atTop (𝓝 (|lam| * 0 - |lam| * kk / 13 * 0))
  simp only [mul_zero, sub_zero] at L
  --> L : Tendsto … atTop (𝓝 0)
  refine le_of_tendsto' L fun k => ?_
  --> k : ℕ
  --> ⊢ (|lam| * qq (pot c v1) (T k) fun x => ∑ i, Ai (gg (nP 0)) (ph (nP 0)) i (T k) x) - |lam| * kk / 13 * qq (pot c v1) (T k) (T k) ≤ …
  have t := t k; have p := p k; have n := n k; generalize T k = u at t p n
  --> u : (Fin 26 → Space) → ℝ;  t : Test u;  p : Pauli 13 u;  n : ∫ (x : Fin 26 → Space), u x ^ 2 = 1
  --> ⊢ (|lam| * qq (pot c v1) u fun x => ∑ i, Ai (gg (nP 0)) (ph (nP 0)) i u x) - |lam| * kk / 13 * qq (pot c v1) u u ≤ …
  have W := whole F O C h (t := 1) (by simp) t.trial p (.inr t)
  --> W : 0 ≤ (((if 1 = 0 then 0 else zz) * NN u + qq (pot 0 vn) u u - eta 1 * ∫ (x : Config 26), Vee x * u x ^ 2) + ∑ i, ∫ (x : Config 26), dx (Ax (5 * 1)) (Bx (5 * 1)) (Cx (5 * 1)) (Ux 1) (nP 0) u i x) + (KO 1 + ∑ a ∈ range 5, TR (5 * 1 + a)) * ∫ (x : Fin 26 → Space), u x ^ 2
  have e (i) : ∫ x, dx (Ax (5*1)) (Bx (5*1)) (Cx (5*1)) (Ux 1) (nP 0) u i x = -|lam| * ∫ x, ra 80 ‖x i-nP 0‖*u x^2 := by
    rw [← integral_const_mul]; apply integral_congr_ae; filter_upwards [ae_off] with x o
    --> x : Config 26;  o : ∀ (i : Fin 26) (a : ℕ), 0 < ‖x i - nP a‖
    --> ⊢ dx (Ax (5 * 1)) (Bx (5 * 1)) (Cx (5 * 1)) (Ux 1) (nP 0) u i x = -|lam| * (ra 80 ‖x i - nP 0‖ * u x ^ 2)
    have := o i 0; simp [dx, dn, Ax, Bx, Cx, Ux]; /-> this : 0 < ‖x i - nP 0‖  ⊢ -(|lam| * (‖x i - nP 0‖ * ra 80 ‖x i - nP 0‖)) / ‖x i - nP 0‖ * u x ^ 2 = -(|lam| * (ra 80 ‖x i - nP 0‖ * u x ^ 2)) -/ field_simp
  simp only [e, ← mul_sum, one_ne_zero, if_false, n, zz] at W
  --> W : 0 ≤ ((4 * Real.pi * |lam| * (4394 - 1709200000 / kk) * NN u + qq (pot 0 vn) u u - …) + -|lam| * ∑ i, ∫ (x : Fin 26 → Space), ra 80 ‖x i - nP 0‖ * u x ^ 2) + … * 1
  have v : 0 ≤ eta 1*∫ x, Vee x*u x^2 := mul_nonneg (O.1 1 (by simp)).2.1 (by unfold Vee; /-> ⊢ 0 ≤ ∫ (x : Config 26), (∑ i, ∑ j < i, 1 / ‖x i - x j‖) * u x ^ 2 -/ positivity)
  have e1 := qq_v1 c 0 t.trial; have e2 := qq_v1 c d t.trial; rw [n] at e1 e2
  --> e1 : qq (pot c v1) u u = (qq (pot 0 vn) u u + 13 * ∫ (x : Config 26), WW x * u x ^ 2) + (c - 0) * 1
  --> e2 : qq (pot c v1) u u = (qq (pot d vn) u u + 13 * ∫ (x : Config 26), WW x * u x ^ 2) + (c - d) * 1
  linear_combination W+v+|lam| * comm_b M k0 c t p n+mul_nonneg (sub_nonneg.2 k1) (g0.pos u t.trial p)/13-e1+(1-|lam| * kk/13)*e2
theorem gr_pot {c v} (m : Mild (pot (N := 26) c v)) : Gr 13 (pot (N := 26) (c-(SS 13 (pot (N := 26) c v)).groundEnergy) v) := by
  convert gr (up := 13) m using 1; ext; simp only [pot]; /-> x✝ : Config 26  ⊢ c - (SS 13 (pot c v)).groundEnergy + ∑ i, v (x✝ i) + (∑ i, ∑ j, 1 / ‖x✝ i - x✝ j‖) / 2 = c + ∑ i, v (x✝ i) + (∑ i, ∑ j, 1 / ‖x✝ i - x✝ j‖) / 2 - (SS 13 (pot c v)).groundEnergy -/ ring
theorem mild0 (c) : Mild (pot (N := 26) c vn) := by rw [funext (pot_I c vn)]; unfold vn Vee; /-> ⊢ Mild fun x => c + ∑ i, -∑ a ∈ range 5, nZ a / ‖x i - nP a‖ + ∑ i, ∑ j < i, 1 / ‖x i - x j‖ -/ fun_prop
theorem mild1 (c) : Mild (pot (N := 26) c v1) := by
  rw [funext (pot_v1 c c)]
  --> ⊢ Mild fun x => pot c vn x + 13 * WW x + (c - c)
  refine ((mild0 c).add ((Mild.sum _ fun i => ((Energy.nucleus i (nP 0)).mild 1).mono (Measurable.aestronglyMeasurable (by fun_prop)) fun x => ?_).const_mul 13)).add (.const _)
  --> i : Fin 26;  x : Config 26  ⊢ |om ‖x i - nP 0‖ / ‖x i - nP 0‖| ≤ |1 / ‖x i - nP 0‖|
  have := om_b (norm_nonneg (x i-nP 0))
  --> this : 0 ≤ om ‖x i - nP 0‖ ∧ om ‖x i - nP 0‖ ≤ 1
  rw [abs_div, abs_div, abs_of_nonneg this.1, abs_one]; gcongr; /-> ⊢ om ‖x i - nP 0‖ ≤ 1 -/ exact this.2
theorem quantity_eq : quantity = (SS 13 (pot (N := 26) (nuclearRepulsion nuclei) v1)).groundEnergy-(SS 13 (pot (N := 26) (nuclearRepulsion nuclei) vn)).groundEnergy := by
  rw [quantity, mol_eq, show (!₂[0,1.56,0] : Space) = nP 0 by simp [nP, nX, nY]]; generalize nuclearRepulsion nuclei = c
  --> c : ℝ
  --> ⊢ ((SS 13 (pot c vn)).perturb (spreadCharge 13 (nP 0) 68e-6)).groundEnergy - (SS 13 (pot c vn)).groundEnergy = (SS 13 (pot c v1)).groundEnergy - (SS 13 (pot c vn)).groundEnergy
  refine congrArg (fun s => sInf s-_) (Set.image_congr fun u _ => integral_congr_ae (ae_off.mono fun x o => ?_))
  --> u : (Fin 26 → Space) → ℝ
  --> x✝ : u ∈ {ψ | ((SS 13 (pot c vn)).perturb (spreadCharge 13 (nP 0) 68e-6)).IsState ψ};  x : Config 26
  --> o : ∀ (i : Fin 26) (a : ℕ), 0 < ‖x i - nP a‖
  --> ⊢ (fun x => kinetic ….mass u x + ((SS 13 (pot c vn)).perturb (spreadCharge 13 (nP 0) 68e-6)).potential x * u x ^ 2) x = (fun x => kinetic (SS 13 (pot c v1)).mass u x + (SS 13 (pot c v1)).potential x * u x ^ 2) x
  have : spreadCharge 13 (nP 0) 0.000068 x = 13*WW x := by
    rw [WW, mul_sum]; refine sum_congr rfl fun i _ => ?_
    --> i : Fin 26;  x✝ : i ∈ univ
    --> ⊢ (if ‖x i - nP 0‖ < 68e-6 then 13 / ‖x i - nP 0‖ - 13 * (3 * 68e-6 ^ 2 - ‖x i - nP 0‖ ^ 2) / (2 * 68e-6 ^ 3) else 0) = 13 * (om ‖x i - nP 0‖ / ‖x i - nP 0‖)
    have := o i 0; split_ifs with h
    --> this : 0 < ‖x i - nP 0‖;  h : ‖x i - nP 0‖ < 68e-6
    --> ⊢ 13 / ‖x i - nP 0‖ - 13 * (3 * 68e-6 ^ 2 - ‖x i - nP 0‖ ^ 2) / (2 * 68e-6 ^ 3) = 13 * (om ‖x i - nP 0‖ / ‖x i - nP 0‖)
    · rw [om, xa_in h.le]; norm_num; field_simp; /-> ⊢ (62500000000 * 4913 - ‖x i - nP 0‖ * (867 - ‖x i - nP 0‖ ^ 2 * 62500000000) * 7812500000000000) * 17 ^ 3 * 2 = 62500000000 * 4913 * (17 - ‖x i - nP 0‖ * 250000) ^ 2 * (17 * 2 + ‖x i - nP 0‖ * 250000) -/ ring
    --> this : 0 < ‖x i - nP 0‖;  h : ¬‖x i - nP 0‖ < 68e-6  ⊢ 0 = 13 * (om ‖x i - nP 0‖ / ‖x i - nP 0‖)
    · simp [om, xa_out (not_lt.1 h)]
  simp only [Particles.perturb, SS, this, pot_v1 c c, sub_self, add_zero]
end QM
end
end

-- Module HF
def HF.Facts : Prop :=
  (∀ «p» : ℕ, «p» < (Numerics.«hM») → ((0 : ℝ) < (Numerics.«ha» «p»))) ∧
  (∀ «i» : ℕ, «i» < (13 : ℕ) → ((0 : ℝ) < (Numerics.«hW» «i» «i»))) ∧
  ((((∑ «p» ∈ Finset.range (Numerics.«hM»), (∑ «q» ∈ Finset.range (Numerics.«hM»), (((Numerics.«hD» «p» «q») + (Numerics.«hD» «p» «q»)) * ((Numerics.«hT» «p» «q») - (∑ «a» ∈ Finset.range (5 : ℕ), ((Numerics.«nZ» «a») * (Numerics.«hV» «p» «q» «a»))))))) + ((∑ «p» ∈ Finset.range (Numerics.«hM»), (∑ «q» ∈ Finset.range (Numerics.«hM»), (∑ «r» ∈ Finset.range (Numerics.«hM»), (∑ «s» ∈ Finset.range (Numerics.«hM»), ((((((Numerics.«hD» «p» «q») + (Numerics.«hD» «p» «q»)) * ((Numerics.«hD» «r» «s») + (Numerics.«hD» «r» «s»))) - ((Numerics.«hD» «p» «s») * (Numerics.«hD» «q» «r»))) - ((Numerics.«hD» «p» «s») * (Numerics.«hD» «q» «r»))) * (Numerics.«hG» «p» «q» «r» «s»)))))) / (2 : ℝ)))) < (Numerics.«eel»)) ∧
  True
section
noncomputable section
namespace QM
open Finset Numerics
theorem hc0 (p x y z) : qm_hermite_coulomb p 0 0 0 x y z = boys 0 (p*(x^2+y^2+z^2)) := by
  have a (x) : qm_gauss_coefficient 0 0 x = 1 := by rw [qm_gauss_coefficient]; simp
  have b (x e t) : qm_boys_down 0 0 x e t = t := by rw [qm_boys_down]; /-> ⊢ (if 0 = 0 then t else (2 * x * qm_boys_down (0 + 1) (0 - 1) x e t + e) / (2 * ↑0 + 1)) = t -/ simp
  simp [qm_hermite_coulomb, a, b]
theorem hB_eq (x) : hB x = boys 0 x := by
  unfold hB; split_ifs with h; /-> h : x < 123e-4  ⊢ boys 0 x = boys 0 x -/ rfl
  --> h : ¬x < 123e-4  ⊢ √Real.pi / 2 * erf √x / √x = boys 0 x
  have p : 0 < x := by linarith
  have := (softCoulomb_eq_erf 1 (Real.sqrt_pos.2 p).ne').symm.trans (softCoulomb_eq_boys _ _)
  --> this : erf (1 * √x) / √x = 2 * 1 / √Real.pi * boys 0 (1 ^ 2 * √x ^ 2)
  simp only [one_mul, one_pow, Real.sq_sqrt p.le] at this
  --> this : erf √x / √x = 2 * 1 / √Real.pi * boys 0 x
  rw [mul_div_assoc, this]; /-> ⊢ √Real.pi / 2 * (2 * 1 / √Real.pi * boys 0 x) = boys 0 x -/ field_simp
theorem hf_up (h : HF.Facts) : (molecule 26 13 nuclei).groundEnergy ≤ nuclearRepulsion nuclei + eel := by
  obtain ⟨a, w, e, -⟩ := h
  --> a : ∀ p < hM, 0 < ha p;  w : ∀ i < 13, 0 < hW i i
  --> e : ∑ p ∈ range hM, ∑ q ∈ range hM, (hD p q + hD p q) * (hT p q - ∑ a ∈ range 5, nZ a * hV p q a) + (∑ p ∈ range hM, ∑ q ∈ range hM, ∑ r ∈ range hM, ∑ s ∈ range hM, ((hD p q + hD p q) * (hD r s + hD r s) - hD p s * hD q r - hD p s * hD q r) * hG p q r s) / 2 < eel
  let b (p) := gto (ha p) (.toLp 2 fun k => hc p k) (fun _ => 0)
  have t (p) (l : p < hM) : Trial (b p) := by have := a p l; simp only [b]; /-> this : 0 < ha p  ⊢ Trial (gto (ha p) (WithLp.toLp 2 fun k => hc p ↑k) fun x => 0) -/ fun_prop (disch := assumption)
  have o : Orbitals 13 (combine hM b hU) := orbitals_of_gramSchmidt t hS hC hW
    (fun p l q m => by rw [gto_overlap (add_pos (a p l) (a q m)), hS, prod_range])
    (fun j _ i _ => by rw [hW]; try simp only [Finset.sum_attach (range i) fun k => hW k j*hW k i/hW k k]) (fun i p => by rw [hU]; try simp only [Finset.sum_attach (range i) fun k => hW k i/√(hW k k)*hU k p]) w
  obtain ⟨s1, s2, s3⟩ := occupy_spec (N := 26) o o rfl
  --> s1 : Trial (occupy 26 13 (combine hM b hU) (combine hM b hU))
  --> s2 : Pauli 13 (occupy 26 13 (combine hM b hU) (combine hM b hU))
  --> s3 : ∫ (x : Config 26), occupy 26 13 (combine hM b hU) (combine hM b hU) x ^ 2 = 1
  refine (regular_molecule _ _ _).groundEnergy_le ((smoothable_pauli 13).admits s1 s2) (by rw [s3]; simp) ?_
  --> ⊢ (molecule 26 13 nuclei).energy (occupy 26 13 (combine hM b hU) (combine hM b hU)) ≤ (nuclearRepulsion nuclei + eel) * ∫ (x : Config 26), occupy 26 13 (combine hM b hU) (combine hM b hU) x ^ 2
  rw [s3, mul_one, ← form_self, (elements_molecule 26 13 nuclei).density t (P := hD) (Q := hD) o o rfl (fun _ _ => rfl) (fun _ _ => rfl), add_assoc, add_le_add_iff_left]
  --> ⊢ ∑ p ∈ range hM, ∑ q ∈ range hM, (hD p q + hD p q) * form₁ (fun y => -(List.map (fun n => n.1 / ‖y - n.2‖) nuclei).sum) (b p) (b q) + (∑ p ∈ range hM, ∑ q ∈ range hM, ∑ r ∈ range hM, ∑ s ∈ range hM, ((hD p q + hD p q) * (hD r s + hD r s) - hD p s * hD q r - hD p s * hD q r) * ∫ (y : Space) (z : Space), (b p * b q) y * (b r * b s) z / ‖y - z‖) / 2 ≤ eel
  refine le_trans (le_of_eq ?_) e.le
  --> ⊢ … = ∑ p ∈ range hM, ∑ q ∈ range hM, (hD p q + hD p q) * (hT p q - ∑ a ∈ range 5, nZ a * hV p q a) + (∑ p ∈ range hM, ∑ q ∈ range hM, ∑ r ∈ range hM, ∑ s ∈ range hM, ((hD p q + hD p q) * (hD r s + hD r s) - hD p s * hD q r - hD p s * hD q r) * hG p q r s) / 2
  refine congrArg₂ _ ?_ (congrArg (·/(2:ℝ)) ?_) <;> refine sum_congr rfl fun p l => sum_congr rfl fun q m => ?_ <;> rw [mem_range] at l m <;> have z := add_pos (a p l) (a q m)
  --> p : ℕ;  l : p < hM;  q : ℕ;  m : q < hM;  z : 0 < ha p + ha q
  --> ⊢ (hD p q + hD p q) * form₁ (fun y => -(List.map (fun n => n.1 / ‖y - n.2‖) nuclei).sum) (b p) (b q) = (hD p q + hD p q) * (hT p q - ∑ a ∈ range 5, nZ a * hV p q a)
  · congr 1
    --> ⊢ … = hT p q - ∑ a ∈ range 5, nZ a * hV p q a
    have := t p l; have := t q m
    --> this✝ : Trial (b p);  this : Trial (b q)
    have v (c) : ∫ x, 1/‖x-nP c‖*(b p x*b q x) = hV p q c := by
      rw [gto_coulomb z]; simp [hermiteSum, hermiteCoulomb_eq, hc0, hV, hK, hP, prod_range_succ, productCentre, nP]; ring
    simp only [vn_eq, ← v]
    --> ⊢ form₁ (fun y => vn y) (b p) (b q) = hT p q - ∑ x ∈ range 5, nZ x * ∫ (x_1 : Space), 1 / ‖x_1 - nP x‖ * (b p x_1 * b q x_1)
    simp only [form₁, vn, neg_mul, sum_mul, div_eq_mul_one_div (nZ _), mul_assoc]; isplit
    --> ⊢ ∑ x, (∫ (a : Space), pd (unit x) (b p) a * pd (unit x) (b q) a) / 2 + -∑ x ∈ range 5, nZ x * ∫ (a : Space), 1 / ‖a - nP x‖ * (b p a * b q a) = …
    simp only [b, gto_slopes z, hT, sum_range, prod_range, Fin.val_inj, sum_div, sub_eq_add_neg]
  --> p : ℕ;  l : p < hM;  q : ℕ;  m : q < hM;  z : 0 < ha p + ha q
  --> ⊢ ∑ r ∈ range hM, ∑ s ∈ range hM, ((hD p q + hD p q) * (hD r s + hD r s) - hD p s * hD q r - hD p s * hD q r) * ∫ (y : Space) (z : Space), (b p * b q) y * (b r * b s) z / ‖y - z‖ = ∑ r ∈ range hM, ∑ s ∈ range hM, ((hD p q + hD p q) * (hD r s + hD r s) - hD p s * hD q r - hD p s * hD q r) * hG p q r s
  refine sum_congr rfl fun r l => sum_congr rfl fun s m => ?_; rw [mem_range] at l m; congr 1
  --> r : ℕ;  l : r < hM;  s : ℕ;  m : s < hM
  --> ⊢ ∫ (y : Space) (z : Space), (b p * b q) y * (b r * b s) z / ‖y - z‖ = hG p q r s
  refine (gto_repulsion z (add_pos (a r l) (a s m))).trans ?_
  simp [hermiteSum, hermiteCoulomb_eq, hc0, hG, hB_eq, hK, hP, prod_range_succ, sum_range_succ, productCentre]; ring
end QM
end
end

-- Module Main
def Main.Facts : Prop :=
  (((0 : ℝ) < (Numerics.«kk»)) ∧ (((13 : ℝ) ≤ ((|(Numerics.«lam»)|) * (Numerics.«kk»))) ∧ ((0 : ℝ) < (|(Numerics.«bz»)|)))) ∧
  ((0.00003994253 : ℝ) < ((((-(13 : ℝ)) * (((Numerics.«eel») + ((Numerics.«KO» (1 : ℕ)) + (∑ «a» ∈ Finset.range (5 : ℕ), (Numerics.«TR» (((5 : ℕ) * … (the rest restates the numerics in Lean)
theorem Facts.Fn (h : _root_.Facts) : Fn.Facts :=
  ⟨h.1, h.2.1, trivial⟩
theorem Facts.Pr (h : _root_.Facts) : Pr.Facts :=
  ⟨h.2.2.1, h.2.2.2.1, h.2.2.2.2.1, trivial⟩
theorem Facts.Ons (h : _root_.Facts) : Ons.Facts :=
  ⟨h.2.2.2.2.2.1, h.2.2.2.2.2.2.1, h.2.2.2.2.2.2.2.1, trivial⟩
theorem Facts.Co (h : _root_.Facts) : Co.Facts :=
  ⟨h.2.2.2.2.2.2.2.2.1, h.2.2.2.2.2.2.2.2.2.1, h.2.2.2.2.2.2.2.2.2.2.1, trivial⟩
theorem Facts.One (h : _root_.Facts) : One.Facts := …  -- left out, as it's much like another proof
theorem Facts.Mb (h : _root_.Facts) : Mb.Facts :=
  ⟨h.2.2.2.2.2.2.2.2.2.2.2.2.2.2.2.2.1, h.2.2.2.2.2.2.2.2.2.2.2.2.2.2.2.2.2.1, h.2.2.2.2.2.2.2.2.2.2.2.2.2.2.2.2.2.2.1, h.2.2.2.2.2.2.2.2.2.2.2.2.2.2.2.2.2.2.2.1, h.2.2.2.2.2.2.2.2.2.2.2.2.2.2.2.2.2.2.2.2.1, trivial⟩
theorem Facts.HF (h : _root_.Facts) : HF.Facts := …  -- left out, as it's much like another proof
theorem Facts.Main (h : _root_.Facts) : Main.Facts := …  -- left out, as it's much like another proof
section
open QM Numerics in
theorem both (F : Fn.Facts) (P : Pr.Facts) (M : Mb.Facts) (O : Ons.Facts) (C : Co.Facts) (h : One.Facts) (H : HF.Facts) (m : Main.Facts) : 0.00003994253 ≤ quantity ∧ quantity < 0.00014082773 := by
  have e := hf_up H; rw [mol_eq] at e
  --> e : (SS 13 (pot (nuclearRepulsion nuclei) vn)).groundEnergy ≤ nuclearRepulsion nuclei + eel
  have g0 := gr_pot (mild0 (nuclearRepulsion nuclei)); have g1 := gr_pot (mild1 (nuclearRepulsion nuclei))
  --> g0 : Gr 13 (pot (nuclearRepulsion nuclei - (SS 13 (pot (nuclearRepulsion nuclei) vn)).groundEnergy) vn)
  --> g1 : Gr 13 (pot (nuclearRepulsion nuclei - (SS 13 (pot (nuclearRepulsion nuclei) v1)).groundEnergy) v1)
  rw [quantity_eq]
  --> ⊢ 3994253e-11 ≤ (SS 13 (pot (nuclearRepulsion nuclei) v1)).groundEnergy - (SS 13 (pot (nuclearRepulsion nuclei) vn)).groundEnergy ∧ (SS 13 (pot (nuclearRepulsion nuclei) v1)).groundEnergy - (SS 13 (pot (nuclearRepulsion nuclei) vn)).groundEnergy < 14082773e-11
  generalize (SS 13 (pot (N := 26) (nuclearRepulsion nuclei) v1)).groundEnergy = E', (SS 13 (pot (N := 26) (nuclearRepulsion nuclei) vn)).groundEnergy = E at *
  --> E' E : ℝ;  e : E ≤ nuclearRepulsion nuclei + eel;  g0 : Gr 13 (pot (nuclearRepulsion nuclei - E) vn)
  --> g1 : Gr 13 (pot (nuclearRepulsion nuclei - E') v1)  ⊢ 3994253e-11 ≤ E' - E ∧ E' - E < 14082773e-11
  obtain ⟨⟨k0, k1, b⟩, l, u, -⟩ := m
  --> k0 : 0 < kk;  k1 : 13 ≤ |lam| * kk;  b : 0 < |bz|
  --> l : 3994253e-11 < -13 * (eel + (KO 1 + ∑ a ∈ Finset.range 5, TR (5 * 1 + a)) + |lam| * (2 * mS 1 / kk + 26 * mc + ∑ a ∈ Finset.range 4, nZ (a + 1) * (ra 80 (nD (a + 1) 0) + mc))) / (|lam| * kk)
  --> u : 13 * (eel + (KO 0 + ∑ a ∈ Finset.range 5, TR (5 * 0 + a)) + ∑ m ∈ Finset.range 12, et m ^ 2 / 2) / |bz| < 14082773e-11
  have L := lower F M O C h k0 k1 g1 g0
  --> L : 0 ≤ -(nuclearRepulsion nuclei - E) + (KO 1 + ∑ a ∈ Finset.range 5, TR (5 * 1 + a)) + |lam| * EX + |lam| * kk * (nuclearRepulsion nuclei - E - (nuclearRepulsion nuclei - E')) / 13
  have U := upper (Δ := E'-E) F P O C h g0 fun u t p => by linarith only [g1.pos u t p, qq_v1 (nuclearRepulsion nuclei-E') (nuclearRepulsion nuclei-E) t]
  --> U : |bz| * (E' - E) / 13 ≤ -(nuclearRepulsion nuclei - E) + (KO 0 + ∑ a ∈ Finset.range 5, TR (5 * 0 + a)) + ∑ m ∈ Finset.range 12, et m ^ 2 / 2
  unfold EX at L
  --> L : 0 ≤ … + |lam| * (2 * mS 1 / kk + 26 * mc + ∑ a ∈ Finset.range 4, nZ (a + 1) * (ra 80 (nD (a + 1) 0) + mc)) + …
  exact ⟨l.le.trans ((div_le_iff₀ (by linarith only [k1])).2 (by linarith only [L, e])), lt_of_le_of_lt ((le_div_iff₀ b).2 (by linarith only [U, e])) u⟩

theorem main : Facts → Claim (0.00003994253) ∧ ¬Claim (0.00014082773) := fun h =>
  (both h.Fn h.Pr h.Mb h.Ons h.Co h.One h.HF h.Main).imp id not_le.2
end
```
